# Li₃BN⁺ with bosons: bounds proved in Lean

## Problem

I want rigorous lower and upper bounds on the lowest energy, in hartree, that the following system would have if its 20 electrons were spinless bosons of the same mass and charge: the cluster Li₃BN⁺. The lowest energy is the infimum of the spectrum, whether or not the particles stay together. The nuclei are fixed. The Hamiltonian is the nonrelativistic Coulomb one for point charges, with no other interaction. Energies include the repulsion of the fixed nuclei. The Lean file below gives their positions in bohr, and the masses in electron masses.

## Result

The exact value is between -190.7891 and -154.794. The bounds differ by 19% of the size of the lower one.

## The claim in Lean 4

```lean
import Mathlib

open MeasureTheory

abbrev Space := EuclideanSpace ℝ (Fin 3)

/-- `N` quantum particles: their masses, their potential energy, and a condition on their wave function. -/
structure Particles (N : ℕ) where
  mass : Fin N → ℝ
  potential : (Fin N → Space) → ℝ
  Allowed : ((Fin N → Space) → ℝ) → Prop

def Particles.IsState {N : ℕ} (S : Particles N) (ψ : (Fin N → Space) → ℝ) : Prop :=
  ContDiff ℝ (⊤ : ℕ∞) ψ ∧ HasCompactSupport ψ ∧ S.Allowed ψ ∧ ∫ x, ψ x ^ 2 = 1

noncomputable def kinetic {N : ℕ} (mass : Fin N → ℝ) (ψ : (Fin N → Space) → ℝ)
    (x : Fin N → Space) : ℝ :=
  ∑ i, ∑ k, fderiv ℝ ψ x (Pi.single i (EuclideanSpace.single k 1)) ^ 2 / (2 * mass i)

noncomputable def Particles.energy {N : ℕ} (S : Particles N) (ψ : (Fin N → Space) → ℝ) : ℝ :=
  ∫ x, (kinetic S.mass ψ x + S.potential x * ψ x ^ 2)

noncomputable def Particles.groundEnergy {N : ℕ} (S : Particles N) : ℝ :=
  sInf (S.energy '' {ψ | S.IsState ψ})

/-- The Pauli principle for electrons, of which the first `up` have spin up and the rest spin down. -/
def Pauli {N : ℕ} (up : ℕ) (ψ : (Fin N → Space) → ℝ) : Prop :=
  ∀ i j : Fin N, i ≠ j → (i.val < up ↔ j.val < up) → ∀ x, ψ (x ∘ Equiv.swap i j) = -ψ x

/-- The Coulomb energy of electrons at `x`, among nuclei given as (charge, position). -/
noncomputable def coulomb {N : ℕ} (nuclei : List (ℝ × Space)) (x : Fin N → Space) : ℝ :=
  ∑ i, ((∑ j ∈ Finset.Iio i, 1 / ‖x i - x j‖) - (nuclei.map fun n => n.1 / ‖x i - n.2‖).sum)

/-- The Coulomb repulsion of the nuclei, with each pair counted once. -/
noncomputable def nuclearRepulsion : List (ℝ × Space) → ℝ
  | [] => 0
  | n :: rest => (rest.map fun m => n.1 * m.1 / ‖n.2 - m.2‖).sum + nuclearRepulsion rest

/-- `N` electrons, `up` of them with spin up, among fixed nuclei. -/
noncomputable def molecule (N up : ℕ) (nuclei : List (ℝ × Space)) : Particles N where
  mass _ := 1
  potential x := coulomb nuclei x + nuclearRepulsion nuclei
  Allowed := Pauli up

/-- The same particles, with a further condition on their wave function. -/
def Particles.restrict {N : ℕ} (S : Particles N) (P : ((Fin N → Space) → ℝ) → Prop) : Particles N :=
  { S with Allowed := fun ψ => S.Allowed ψ ∧ P ψ }

/-- The same particles, with `V` added to their potential energy. -/
def Particles.perturb {N : ℕ} (S : Particles N) (V : (Fin N → Space) → ℝ) : Particles N :=
  { S with potential := fun x => S.potential x + V x }

/-- The energy levels, by the min-max principle. They are counted from 0, with multiplicity. -/
noncomputable def Particles.level {N : ℕ} (S : Particles N) (k : ℕ) : ℝ :=
  sInf {E | ∃ ψ : Fin (k + 1) → (Fin N → Space) → ℝ, ∀ c : Fin (k + 1) → ℝ, ∑ a, c a ^ 2 = 1 →
    S.IsState (∑ a, c a • ψ a) ∧ S.energy (∑ a, c a • ψ a) ≤ E}

noncomputable def mean {N : ℕ} (f ψ : (Fin N → Space) → ℝ) : ℝ :=
  ∫ x, f x * ψ x ^ 2

/-- The value of `A` in the ground state, or its least value if there are several: the lower limit of
`A ψ` as the energy of `ψ` tends to the lowest. -/
noncomputable def Particles.groundValue {N : ℕ} (S : Particles N) (A : ((Fin N → Space) → ℝ) → ℝ) : ℝ :=
  sSup {a | ∃ ε > 0, ∀ ψ, S.IsState ψ → S.energy ψ ≤ S.groundEnergy + ε → a ≤ A ψ}

/-- Moving point charges, among any fixed nuclei. Particles with the same label are identical and have
the same spin projection. They are bosons if that label is in `bosons`, and otherwise fermions. -/
noncomputable def moving (N : ℕ) (mass charge : Fin N → ℝ) (label : Fin N → ℕ) (bosons : List ℕ)
    (fixed : List (ℝ × Space)) : Particles N where
  mass := mass
  potential x := (∑ i, ((∑ j ∈ Finset.Iio i, charge i * charge j / ‖x i - x j‖) +
    (fixed.map fun n => charge i * n.1 / ‖x i - n.2‖).sum)) + nuclearRepulsion fixed
  Allowed ψ := ∀ i j, i ≠ j → label i = label j →
    ∀ x, ψ (x ∘ Equiv.swap i j) = if label i ∈ bosons then ψ x else -ψ x

noncomputable def nuclei : List (ℝ × Space) :=
  [(7, !₂[-1.125, 0.001, 0]), (5, !₂[1.317, -0.019, 0]), (3, !₂[-2.577, -3.118, 0]),
   (3, !₂[-2.379, 3.213, 0]), (3, !₂[5.388, -0.065, 0])]

noncomputable def particles : Particles 20 :=
  moving 20
    (mass := ![1, 1, 1, 1, 1, 1, 1, 1, 1, 1, 1, 1, 1, 1, 1, 1, 1, 1, 1, 1])
    (charge := ![-1, -1, -1, -1, -1, -1, -1, -1, -1, -1, -1, -1, -1, -1, -1, -1, -1, -1, -1, -1])
    (label := ![0, 0, 0, 0, 0, 0, 0, 0, 0, 0, 0, 0, 0, 0, 0, 0, 0, 0, 0, 0])
    (bosons := [0]) (fixed := nuclei)

noncomputable def quantity : ℝ :=
  particles.groundEnergy

def Claim (bound : ℝ) : Prop :=
  bound ≤ quantity
```

## Numerical facts

These assertions were checked in ball arithmetic. The proof assumes them, as the proposition `Facts` about exact real numbers, with their definitions in the namespace `Numerics`. A body of `...` stands for an array in the certificate.

```python
bits=53
def q(b:Nat,k:Nat)->Real: ...
def w(b:Nat,k:Nat)->Real: ...
def c(b:Nat,k:Nat)->Real: ...
def ex(b:Nat,k:Nat)->Real: ...
def oc(b:Nat,k:Nat)->Real: ...
def ow(b:Nat,k:Nat)->Real: ...
def site(i:Nat)->Nat: ...
def si(b:Nat,i:Nat)->Nat: ...
def gr(i:Nat)->Real: ...
def en()->Real: ...
def pn(i:Nat)->Nat:
    return (31 if i<250 else 63 if i<310 else 127 if i<425 else 63 if i<470 else 23)+1
def ns(i:Nat)->Nat:
    return (239 if i<250 else 79 if i<310 else 23)+1
def Z(b:Nat)->Real:
    return 7 if b==0 else 5 if b==1 else 3
@table(5)
def X(b:Nat)->Real:
    return -1.125 if b==0 else 1.317 if b==1 else -2.577 if b==2 else -2.379 if b==3 else 5.388
@table(5)
def Y(b:Nat)->Real:
    return 0.001 if b==0 else -0.019 if b==1 else -3.118 if b==2 else 3.213 if b==3 else -0.065
@table(5,5)
def dd(a:Nat,b:Nat)->Real:
    return (X(a)-X(b))**2+(Y(a)-Y(b))**2
@table(80)
def sv(s:Nat)->Real:
    return exp(s/10-4.7)
def F(s:Real,d:Real)->Real:
    return 2/sqrt(pi)/sqrt(s)*boys(0,d/s)
def sub(j:Nat,k:Nat,n:Nat)->Real:
    return gr(j)+(gr(j+1)-gr(j))*k/n
def ph(b:Nat,r:Real)->Real:
    return sum(c(b,k)*exp(-ex(b,k)*r) for k in range(6))
def t1(b:Nat,r:Real)->Real:
    return sum(c(b,k)*ex(b,k)*exp(-ex(b,k)*r) for k in range(6))
def t2(b:Nat,r:Real)->Real:
    return sum(c(b,k)*ex(b,k)**2/2*exp(-ex(b,k)*r) for k in range(6))
def vh(s:Nat,b:Nat,r:Real)->Real:
    return sum(q(b,k)*F(sv(s)+w(b,k),r**2) for k in range(10))
@table(5,661)
def P(b:Nat,j:Nat)->Real:
    return ph(b,gr(j))
def piece(s:Nat,b:Nat,l:Real,h:Real)->Real:
    return t1(b,h)/h-t2(b,l) if s==0 else vh(s-1,b,h)-Z(b)/l
def m1(s:Nat,b:Nat,j:Nat,k:Nat)->Real:
    return 1000 if k==0 else min(m1(s,b,j,k-1),piece(s,b,sub(j,k-1,16),sub(j,k,16)))
@table(81,5,660)
def cell(s:Nat,b:Nat,j:Nat)->Real:
    return m1(s,b,j,16)
def m2(s:Nat,b:Nat,j:Nat,k:Nat)->Real:
    return 1000 if k==0 else min(m2(s,b,j,k-1),cell(s,b,j+(k-1)))
def find(v:Real,j:Nat,k:Nat)->Nat:
    return j if k==0 else find(v,j+2**(k-1) if gr(j+2**(k-1))<v else j,k-1)
@table(5,570,240)
def A(a:Nat,i:Nat,k:Nat)->Real:
    return t1(a,sub(i,k+1,ns(i)))-sub(i,k+1,ns(i))*t2(a,sub(i,k,ns(i)))
@table(5,570,240)
def B(a:Nat,i:Nat,k:Nat)->Real:
    return vh(si(a,i),a,sub(i,k+1,ns(i)))-F(2*sv(si(a,i)),0)/2-en()
@table(5,570,241)
def C(a:Nat,i:Nat,k:Nat)->Real:
    return ph(a,sub(i,k,ns(i)))
@table(570,241)
def rr(i:Nat,k:Nat)->Real:
    return sub(i,k,ns(i))
def uc(i:Nat,u:Nat)->Real:
    return (real(u)+0.5)*2/pn(i)-1
def ml(i:Nat,a:Nat,b:Nat,u:Nat,v:Nat,z:Real)->Real:
    return uc(i,u)*(X(a)-X(b))+uc(i,v)*(Y(a)-Y(b))+z*(abs(X(a)-X(b))+abs(Y(a)-Y(b)))/pn(i)
def lo(a:Nat,i:Nat,u:Nat,v:Nat,b:Nat)->Real:
    m=ml(i,a,b,u,v,-1)
    return sqrt(max(0.999*gr(i)**2,gr(i)**2+dd(a,b)+2*min(m*gr(i),m*gr(i+1))))
def hi(a:Nat,i:Nat,u:Nat,v:Nat,b:Nat)->Real:
    m=-ml(i,a,b,u,v,1)
    return sqrt(max(0.01,gr(i+1)**2+dd(a,b)-2*min(m*gr(i),m*gr(i+1))))
def val(a:Nat,i:Nat,k:Nat,t:Real,W:Real,l:Real,h:Real)->Real:
    z=B(a,i,k)+W
    d=min(z*rr(i,k),z*rr(i,k+1))-Z(a)
    return A(a,i,k)+min(t*rr(i,k),t*rr(i,k+1))+min(d*(C(a,i,k+1)+l),d*(C(a,i,k)+h))
def m3(a:Nat,i:Nat,t:Real,W:Real,l:Real,h:Real,k:Nat)->Real:
    return 1000 if k==0 else min(m3(a,i,t,W,l,h,k-1),val(a,i,k-1,t,W,l,h))
def ot(a:Nat,b:Nat)->Nat:
    return (a+b+1)%5
@table(5,570,128,128,4)
def jl(a:Nat,i:Nat,u:Nat,v:Nat,b:Nat)->Nat:
    return find(lo(a,i,u,v,ot(a,b)),200,9) if u<pn(i) and v<pn(i) else 0
@table(5,570,128,128,4)
def jn(a:Nat,i:Nat,u:Nat,v:Nat,b:Nat)->Nat:
    return (find(hi(a,i,u,v,ot(a,b)),200,9) if u<pn(i) and v<pn(i) else 0)-jl(a,i,u,v,b)+1
assert all(q(b,k)>=0 and w(b,k)>0 for b in range(5) for k in range(10))
assert all(c(b,k)>0 and ex(b,k)>=0 for b in range(5) for k in range(6))
assert gr(0)==0 and all(gr(i)>=0 for i in range(571))
assert all(gr(i)<=gr(i+1) for i in range(660))
assert all(max(abs(uc(i,u))-1/pn(i),0)**2+max(abs(uc(i,v))-1/pn(i),0)**2>1.0001 or min(min(hi(a,i,u,v,ot(a,0)),hi(a,i,u,v,ot(a,1))),min(hi(a,i,u,v,ot(a,2)),hi(a,i,u,v,ot(a,3))))<gr(i) or (all(0<jl(a,i,u,v,b) and jl(a,i,u,v,b)+jn(a,i,u,v,b)<=660 and gr(jl(a,i,u,v,b))<=lo(a,i,u,v,ot(a,b)) and hi(a,i,u,v,ot(a,b))<=gr(jl(a,i,u,v,b)+jn(a,i,u,v,b)) for b in range(4)) and 0<=m3(a,i,sum(m2(0,ot(a,b),jl(a,i,u,v,b),jn(a,i,u,v,b)) for b in range(4)),sum(m2(si(a,i)+1,ot(a,b),jl(a,i,u,v,b),jn(a,i,u,v,b)) for b in range(4)),sum(P(ot(a,b),jl(a,i,u,v,b)+jn(a,i,u,v,b)) for b in range(4)),sum(P(ot(a,b),jl(a,i,u,v,b)) for b in range(4)),ns(i))) for i in range(570) for a in range(5) for u in range(pn(i)) for v in range(pn(i)))
assert all(i==0 or gr(i)>0 for i in range(660))
assert 0.1<=-21/gr(570)-F(2*sv(79),0)/2-en() and all(ex(b,5)==0 and t2(b,gr(570))<=0.1*c(b,5) for b in range(5))
def pw(a:Nat,k:Nat,l:Nat)->Real:
    return oc(a,k)*oc(a,l)/sqrt(pi*(ow(a,k)+ow(a,l)))**3
@table(5)
def nm(a:Nat)->Real:
    return sum(pw(a,k,l) for k in range(14) for l in range(14))
def tw(a:Nat,k:Nat,l:Nat)->Real:
    return ow(a,k)*ow(a,l)/(ow(a,k)+ow(a,l))
def ke(a:Nat)->Real:
    return sum(pw(a,k,l)/nm(a)*(3/(ow(a,k)+ow(a,l))) for k in range(14) for l in range(14))
def pe(a:Nat,b:Nat,s:Real)->Real:
    return sum(pw(a,k,l)/nm(a)*F(tw(a,k,l)+s,dd(a,b)) for k in range(14) for l in range(14))
@table(5,5)
def ee(a:Nat,b:Nat)->Real:
    return sum(pw(b,k,l)/nm(b)*pe(a,b,tw(b,k,l)) for k in range(14) for l in range(14))
nuc=sum(Z(b)*Z(a)/sqrt(dd(b,a)) for a in range(5) for b in range(a))
assert all(oc(a,k)>0 and ow(a,k)>0 for a in range(5) for k in range(14))
assert all(nm(a)>0 for a in range(5))
assert all(site(i)<5 for i in range(20))
assert -190.7891<=show(20*en()-sum(q(a,k)*q(b,l)*F(w(a,k)+w(b,l),dd(a,b)) for a in range(5) for k in range(10) for b in range(5) for l in range(10))/2+nuc)
assert show(sum(ke(site(i)) for i in range(20))+(sum(sum(ee(site(i),site(j)) for j in range(i))-sum(Z(b)*pe(site(i),b,0) for b in range(5)) for i in range(20))+nuc))< -154.794
```

The certificate's arrays, by value or by size: q: 5 × 10; w: 5 × 10; c: 5 × 6; ex: 5 × 6; si: 5 × 570; gr: 1025; en = -3.0351902762327043; ow: 5 × 14; oc: 5 × 14; site = [0, 0, 0, 0, 0, 0, 0, 0, 1, 1, 1, 1, 1, 2, 2, 3, 3, 4, 4, 4].

The calls to `show` printed:

```text
[-190.7888224679560380536714 +/- 2.45e-12]
[-154.7940628210232887340680 +/- 1.42e-11]
```

## Proof

Comments that start with `-->` or `/->` are Lean's own output: what is new in the first goal and its hypotheses before the next tactic, apart from very long entries. In them, … is a subterm that hasn't changed since that goal or hypothesis was last shown.

```lean
noncomputable section
open Real Finset Filter Topology
open Numerics (F)
section
variable {α ι:Type*} [MeasurableSpace α] {μ:Measure α} {f h:α→ℝ} {a b:ℝ}
def HI (μ:Measure α) (f:α→ℝ) (a:ℝ) := Integrable f μ ∧ ∫ x,f x ∂μ=a
lemma HI.of (H:∫ x,f x ∂μ=a) (p:0<a) : HI μ f a := ⟨.of_integral_ne_zero (H ▸ p.ne'),H⟩
lemma HI.eq (H:HI μ f a) (e:∀x,h x=f x) (v:b=a) : HI μ h b := by rwa [funext e,v]
lemma HI.mul (H:HI μ f a) (c:ℝ) : HI μ (fun x=>c*f x) (c*a) := ⟨H.1.const_mul c,by rw [integral_const_mul,H.2]⟩
lemma HI.add (H:HI μ f a) (K:HI μ h b) : HI μ (fun x=>f x+h x) (a+b) := ⟨H.1.add K.1,by rw [integral_add H.1 K.1,H.2,K.2]⟩
lemma HI.sub (H:HI μ f a) (K:HI μ h b) : HI μ (fun x=>f x-h x) (a-b) := ⟨H.1.sub K.1,by rw [integral_sub H.1 K.1,H.2,K.2]⟩
lemma HI.sum (s:Finset ι) {f:ι→α→ℝ} {a:ι→ℝ} (H:∀i∈s,HI μ (f i) (a i)) : HI μ (fun x=>∑i∈s,f i x) (∑i∈s,a i) :=
 ⟨integrable_finset_sum _ fun i h=>(H i h).1,by rw [integral_finset_sum _ fun i h=>(H i h).1];exact sum_congr rfl fun i h=>(H i h).2⟩
lemma HI.le (H:HI μ f a) (K:HI μ h b) (l:∀ᵐ x ∂μ,f x≤h x) : a≤b := by rw [←H.2,←K.2];exact integral_mono_ae H.1 K.1 l
lemma HI.nn (H:HI μ f a) (l:∀x,0≤f x) : 0≤a := H.2 ▸ integral_nonneg l
lemma HI.i (H:Integrable f μ) : HI μ f (∫x,f x ∂μ) := ⟨H,rfl⟩
lemma HI.prod [MeasurableSpace ι] {ν:Measure ι} [SFinite μ] [SFinite ν] {k:α×ι→ℝ} (H:HI μ f a) (m:Measurable k) (K:∀ᵐ x ∂μ,(∀y,0≤k (x,y)) ∧ HI ν (fun y=>k (x,y)) (f x)) : HI (μ.prod ν) k a := by
 have i:Integrable k (μ.prod ν) := (integrable_prod_iff m.aestronglyMeasurable).2 ⟨K.mono fun x h=>h.2.1,H.1.congr (K.mono fun x h=>by simp only [norm_of_nonneg (h.1 _),h.2.2])⟩
 exact ⟨i,by rw [integral_prod _ i,←H.2];/-> ⊢ ∫ (x : α), ∫ (y : ι), k (x, y) ∂ν ∂μ = ∫ (x : α), f x ∂μ -/ exact integral_congr_ae (K.mono fun x h=>h.2.2)⟩
lemma HI.comp [MeasurableSpace ι] {ν:Measure ι} {p:ι→α} (H:HI μ f a) (m:MeasurePreserving p ν μ) : HI ν (fun x=>f (p x)) a := by
 refine ⟨m.integrable_comp_of_integrable H.1,?_⟩
 rw [←m.map_eq] at H
 rw [←H.2,integral_map m.aemeasurable H.1.1]
lemma HI.den (m:Measurable h) (p:∀x,0≤h x) : HI (μ.withDensity fun x=>.ofReal (h x)) f a ↔ HI μ (fun x=>h x*f x) a := by
 unfold HI
 rw [integrable_withDensity_iff_integrable_smul' m.ennreal_ofReal (by simp),integral_withDensity_eq_integral_toReal_smul m.ennreal_ofReal (by simp)]
 simp [p]
end
def g (s d:ℝ) := exp (-d/s)/√(π*s)^3
lemma gn (s d) : 0≤g s d := by unfold g;positivity
lemma gp {s} (h:0<s) (d) : 0<g s d := by unfold g;positivity
lemma n2 (x:Space) : ‖x‖^2=x 0^2+x 1^2+x 2^2 := by simp [EuclideanSpace.norm_sq_eq,Fin.sum_univ_three]
lemma g1 {s} (h:0<s) (A:Space) : HI volume (fun x=>g s (‖x-A‖^2)) 1 := by
 refine .of ?_ one_pos
 --> ⊢ ∫ (x : Space), g s (‖x - A‖ ^ 2) = 1
 rw [integral_sub_right_eq_self (fun x:Space=>g s (‖x‖^2))]
 --> ⊢ ∫ (x : Space), g s (‖x‖ ^ 2) ∂volume = 1
 simp only [g,integral_div,show ∀d:ℝ,-d/s= -s⁻¹*d from fun d=>by ring]
 --> ⊢ (∫ (a : Space), rexp (-s⁻¹ * ‖a‖ ^ 2) ∂volume) / √(π * s) ^ 3 = 1
 rw [GaussianFourier.integral_rexp_neg_mul_sq_norm (inv_pos.2 h),div_eq_one_iff_eq (by positivity),sqrt_eq_rpow,←rpow_natCast,←rpow_mul (by positivity)]
 --> ⊢ (π / s⁻¹) ^ (↑(Module.finrank ℝ Space) / 2) = (π * s) ^ (1 / 2 * ↑3)
 norm_num
lemma g2 {s} (h:0<s) (A:Space) : HI volume (fun x=>‖x-A‖^2*g s (‖x-A‖^2)) (3/2*s) := by
 refine .of ?_ (by positivity)
 --> ⊢ ∫ (x : Space), ‖x - A‖ ^ 2 * g s (‖x - A‖ ^ 2) = 3 / 2 * s
 have k (n:ℕ) : ∫x:Space,‖x‖^n*g s (‖x‖^2)=3*volume.real (Metric.ball (0:Space) 1)*(s⁻¹^(-((n+2:ℕ)+1:ℝ)/2)*(1/2)*Gamma (((n+2:ℕ)+1)/2)/√(π*s)^3) := by
  rw [integral_fun_norm_addHaar volume (fun r=>r^n*g s (r^2)),←integral_rpow_mul_exp_neg_mul_rpow two_pos (neg_one_lt_zero.trans_le (by positivity)) (inv_pos.2 h),←integral_div]
  --> ⊢ Module.finrank ℝ Space • volume.real (Metric.ball 0 1) • ∫ (y : ℝ) in Set.Ioi 0, y ^ (Module.finrank ℝ Space - 1) • (y ^ n * g s (y ^ 2)) = 3 * volume.real (Metric.ball 0 1) * ∫ (a : ℝ) in Set.Ioi 0, a ^ ↑(n + 2) * rexp (-s⁻¹ * a ^ 2) / √(π * s) ^ 3
  simp only [rpow_natCast,rpow_two,finrank_euclideanSpace_fin,smul_eq_mul,nsmul_eq_mul,mul_assoc,g]
  --> ⊢ ↑3 * (volume.real (Metric.ball 0 1) * ∫ (y : ℝ) in Set.Ioi 0, y ^ (3 - 1) * (y ^ n * (rexp (-y ^ 2 / s) / √(π * s) ^ 3))) = 3 * (volume.real (Metric.ball 0 1) * ∫ (a : ℝ) in Set.Ioi 0, a ^ (n + 2) * rexp (-s⁻¹ * a ^ 2) / √(π * s) ^ 3)
  congr 3;ext r;norm_num;/-> r : ℝ  ⊢ r ^ 2 * (r ^ n * (rexp (-r ^ 2 / s) / √(π * s) ^ 3)) = r ^ (n + 2) * rexp (-(s⁻¹ * r ^ 2)) / √(π * s) ^ 3 -/ ring_nf
 have a:=k 0
 --> a : ∫ (x : Space), ‖x‖ ^ 0 * g s (‖x‖ ^ 2) = 3 * volume.real (Metric.ball 0 1) * (s⁻¹ ^ (-(↑(0 + 2) + 1) / 2) * (1 / 2) * Gamma ((↑(0 + 2) + 1) / 2) / √(π * s) ^ 3)
 have b:=(g1 h 0).2
 --> b : ∫ (x : Space), (fun x => g s (‖x - 0‖ ^ 2)) x = 1
 simp only [sub_zero] at b
 --> b : ∫ (x : Space), g s (‖x‖ ^ 2) = 1
 simp only [pow_zero,one_mul,b] at a
 --> a : 1 = 3 * volume.real (Metric.ball 0 1) * (s⁻¹ ^ (-(↑(0 + 2) + 1) / 2) * (1 / 2) * Gamma ((↑(0 + 2) + 1) / 2) / √(π * s) ^ 3)
 rw [integral_sub_right_eq_self (fun x:Space=>‖x‖^2*g s (‖x‖^2)),k,show (((2+2:ℕ):ℝ)+1)/2=((0+2:ℕ)+1)/2+1 by norm_num,show -(((2+2:ℕ):ℝ)+1)/2= -((0+2:ℕ)+1)/2-1 by norm_num,Gamma_add_one (by norm_num),rpow_sub_one (by positivity),div_inv_eq_mul]
 --> ⊢ 3 * volume.real (Metric.ball 0 1) * (s⁻¹ ^ (-(↑(0 + 2) + 1) / 2) * s * (1 / 2) * ((↑(0 + 2) + 1) / 2 * Gamma ((↑(0 + 2) + 1) / 2)) / √(π * s) ^ 3) = 3 / 2 * s
 push_cast at a ⊢
 --> a : 1 = 3 * volume.real (Metric.ball 0 1) * (s⁻¹ ^ (-(2 + 1) / 2) * (1 / 2) * Gamma ((2 + 1) / 2) / √(π * s) ^ 3)
 --> ⊢ 3 * volume.real (Metric.ball 0 1) * (s⁻¹ ^ (-(2 + 1) / 2) * s * (1 / 2) * ((2 + 1) / 2 * Gamma ((2 + 1) / 2)) / √(π * s) ^ 3) = 3 / 2 * s
 linear_combination (-3/2*s)*a
lemma gm {s t} (h:0<s) (k:0<t) (A B x:Space) : g s (‖x-A‖^2)*g t (‖x-B‖^2)=g (s+t) (‖A-B‖^2)*g (s*t/(s+t)) (‖x-(A+(s/(s+t))•(B-A))‖^2) := by
 simp only [g,div_mul_div_comm,←exp_add,←mul_pow]
 --> ⊢ rexp (-‖x - A‖ ^ 2 / s + -‖x - B‖ ^ 2 / t) / (√(π * s) * √(π * t)) ^ 3 = rexp (-‖A - B‖ ^ 2 / (s + t) + -‖x - (A + (s / (s + t)) • (B - A))‖ ^ 2 / (s * t / (s + t))) / (√(π * (s + t)) * √(π * (s * t / (s + t)))) ^ 3
 congr 2
 --> ⊢ -‖x - A‖ ^ 2 / s + -‖x - B‖ ^ 2 / t = -‖A - B‖ ^ 2 / (s + t) + …
 · simp [n2];field_simp;ring
 --> ⊢ √(π * s) * √(π * t) = √(π * (s + t)) * √(π * (s * t / (s + t)))
 · rw [←sqrt_mul (by positivity),←sqrt_mul (by positivity)];congr 1;/-> ⊢ π * s * (π * t) = π * (s + t) * (π * (s * t / (s + t))) -/ field_simp
lemma gc {s t} (h:0<s) (k:0<t) (A B:Space) : HI volume (fun x=>g s (‖x-A‖^2)*g t (‖x-B‖^2)) (g (s+t) (‖A-B‖^2)) :=
 ((g1 (by positivity) _).mul _).eq (gm h k A B) (mul_one _).symm
lemma Fp {s} (h:0<s) (d) : 0<F s d :=
 mul_pos (by positivity) (intervalIntegral.intervalIntegral_pos_of_pos (Continuous.intervalIntegrable (by fun_prop) _ _) (by simp [exp_pos]) one_pos)
lemma gs (S:Set ℝ) (m:MeasurableSet S) (p:∀t∈S,0<t) (d) : ∫u in (fun t:ℝ=>(t^2)⁻¹)''S,π*g u d=2/√π*∫t in S,exp (-d*t^2) := by
 rw [integral_image_eq_integral_abs_deriv_smul m (f:=fun t:ℝ=>(t^2)⁻¹) (fun t h=>((hasDerivAt_pow 2 t).inv (pow_pos (p t h) 2).ne').hasDerivWithinAt) (fun a h b k e=>(sq_eq_sq₀ (p a h).le (p b k).le).1 (inv_injective e)),←integral_const_mul]
 --> ⊢ ∫ (x : ℝ) in S, |-(↑2 * x ^ (2 - 1)) / (x ^ 2) ^ 2| • (π * g (x ^ 2)⁻¹ d) = ∫ (a : ℝ) in S, 2 / √π * rexp (-d * a ^ 2)
 refine setIntegral_congr_fun m fun t h=>?_
 --> t : ℝ;  h : t ∈ S
 --> ⊢ |-(↑2 * t ^ (2 - 1)) / (t ^ 2) ^ 2| • (π * g (t ^ 2)⁻¹ d) = 2 / √π * rexp (-d * t ^ 2)
 have h:=p t h
 --> h : 0 < t
 simp [g,sqrt_mul pi_pos.le,sqrt_sq h.le,abs_div,abs_of_pos h]
 --> ⊢ 2 * t / (t ^ 2) ^ 2 * (π * (rexp (-(d * t ^ 2)) / (√π * t⁻¹) ^ 3)) = 2 / √π * rexp (-(d * t ^ 2))
 field_simp
 --> ⊢ π = √π ^ 2
 simp [pi_pos.le]
lemma Fi {s} (h:0<s) (d) : HI (volume.restrict (.Ioi 0)) (fun u=>π*g (s+u) d) (F s d) := by
 refine .of ?_ (Fp h d)
 --> ⊢ ∫ (x : ℝ) in Set.Ioi 0, π * g (s + x) d = F s d
 have e:(fun t:ℝ=>(t^2)⁻¹)''Set.Ioo 0 (√s)⁻¹=.Ioi s := by
  ext u;constructor
  --> u : ℝ  ⊢ u ∈ (fun t => (t ^ 2)⁻¹) '' Set.Ioo 0 (√s)⁻¹ → u ∈ Set.Ioi s
  · rintro ⟨t,⟨a,b⟩,rfl⟩
    --> t : ℝ;  a : 0 < t;  b : t < (√s)⁻¹  ⊢ (fun t => (t ^ 2)⁻¹) t ∈ Set.Ioi s
    rw [←sqrt_inv,lt_sqrt a.le] at b
    --> b : t ^ 2 < s⁻¹
    exact (lt_inv_comm₀ (by positivity) h).1 b
  --> u : ℝ  ⊢ u ∈ Set.Ioi s → u ∈ (fun t => (t ^ 2)⁻¹) '' Set.Ioo 0 (√s)⁻¹
  · intro (k:s<u)
    --> k : s < u
    have:=h.trans k
    --> this : 0 < u
    exact ⟨(√u)⁻¹,⟨by positivity,by gcongr⟩,by simp [this.le]⟩
 have a:=(measurePreserving_add_left volume s).setIntegral_preimage_emb (measurableEmbedding_addLeft s) (fun u=>π*g u d) (.Ioi s)
 --> a : ∫ (x : ℝ) in (fun x => s + x) ⁻¹' Set.Ioi s, π * g (s + x) d = ∫ (y : ℝ) in Set.Ioi s, π * g y d
 simp only [Set.preimage_const_add_Ioi,sub_self] at a
 --> a : ∫ (x : ℝ) in Set.Ioi 0, π * g (s + x) d = ∫ (y : ℝ) in Set.Ioi s, π * g y d
 rw [a,←e,gs _ measurableSet_Ioo fun _ h=>h.1,←integral_Ioc_eq_integral_Ioo,←intervalIntegral.integral_of_le (by positivity)]
 --> ⊢ 2 / √π * ∫ (x : ℝ) in 0..(√s)⁻¹, rexp (-d * x ^ 2) = F s d
 have b:=intervalIntegral.smul_integral_comp_mul_left (a:=0) (b:=1) (fun t=>exp (-d*t^2)) (√s)⁻¹
 --> b : (√s)⁻¹ • ∫ (x : ℝ) in 0..1, rexp (-d * ((√s)⁻¹ * x) ^ 2) = ∫ (x : ℝ) in (√s)⁻¹ * 0..(√s)⁻¹ * 1, rexp (-d * x ^ 2)
 simp only [mul_zero,mul_one,mul_pow,inv_pow,sq_sqrt h.le] at b
 --> b : (√s)⁻¹ • ∫ (x : ℝ) in 0..1, rexp (-d * (s⁻¹ * x ^ 2)) = ∫ (x : ℝ) in 0..(√s)⁻¹, rexp (-d * x ^ 2)
 rw [←b];/-> ⊢ 2 / √π * (√s)⁻¹ • ∫ (x : ℝ) in 0..1, rexp (-d * (s⁻¹ * x ^ 2)) = F s d -/ simp [F,Numerics.boys,div_eq_mul_inv,mul_assoc]
lemma Ci {r:ℝ} (h:0<r) : HI (volume.restrict (.Ioi 0)) (fun u=>π*g (0+u) (r^2)) (1/r) := by
 refine .of ?_ (by positivity)
 --> ⊢ ∫ (x : ℝ) in Set.Ioi 0, π * g (0 + x) (r ^ 2) = 1 / r
 have e:(fun t:ℝ=>(t^2)⁻¹)''Set.Ioi 0=.Ioi 0 := by
  ext u;constructor
  --> u : ℝ  ⊢ u ∈ (fun t => (t ^ 2)⁻¹) '' Set.Ioi 0 → u ∈ Set.Ioi 0
  · rintro ⟨t,a,rfl⟩;/-> t : ℝ;  a : t ∈ Set.Ioi 0  ⊢ (fun t => (t ^ 2)⁻¹) t ∈ Set.Ioi 0 -/ exact inv_pos.2 (pow_pos (show 0<t from a) 2)
  --> u : ℝ  ⊢ u ∈ Set.Ioi 0 → u ∈ (fun t => (t ^ 2)⁻¹) '' Set.Ioi 0
  · intro (k:0<u);/-> k : 0 < u -/ exact ⟨(√u)⁻¹,by simpa,by simp [k.le]⟩
 simp only [zero_add]
 --> ⊢ ∫ (x : ℝ) in Set.Ioi 0, π * g x (r ^ 2) = 1 / r
 rw [←e,gs _ measurableSet_Ioi fun _ h=>h,integral_gaussian_Ioi,sqrt_div pi_pos.le,sqrt_sq h.le];/-> ⊢ 2 / √π * (√π / r / 2) = 1 / r -/ field_simp
lemma Fle {s r:ℝ} (h:0<s) (k:0<r) : F s (r^2)≤1/r := by
 have a:=(measurePreserving_add_left volume s).setIntegral_preimage_emb (measurableEmbedding_addLeft s) (fun u=>π*g u (r^2)) (.Ioi s)
 have b:=Ci k
 simp only [Set.preimage_const_add_Ioi,sub_self,zero_add] at a b
 rw [←(Fi h _).2,a,←b.2]
 exact setIntegral_mono_set b.1 (.of_forall fun _=>mul_nonneg pi_pos.le (gn _ _)) (Set.Ioi_subset_Ioi h.le).eventuallyLE
lemma Fm {s a b} (h:0<s) (k:a≤b) : F s b≤F s a :=
 (Fi h b).le (Fi h a) ((ae_restrict_mem measurableSet_Ioi).mono fun u (p:0<u)=>by unfold g;gcongr)
lemma gF {s t} (h:0<t) (k:0≤ s) (A B:Space) {f:Space→ℝ} (H:∀ᵐ x,HI (volume.restrict (.Ioi 0)) (fun u=>π*g (s+u) (‖x-B‖^2)) (f x)) : HI volume (fun x=>g t (‖x-A‖^2)*f x) (F (t+s) (‖A-B‖^2)) := by
 have p:0<t+s := by positivity
 have a:=(Fi p (‖A-B‖^2)).prod (ν:=volume) (k:=fun z:ℝ×Space=>g t (‖z.2-A‖^2)*(π*g (s+z.1) (‖z.2-B‖^2))) (by unfold g;fun_prop) ((ae_restrict_mem measurableSet_Ioi).mono fun u (p:0<u)=>⟨fun y=>by unfold g;positivity,((gc h (show 0<s+u by positivity) A B).mul π).eq (fun _=>by ring) (by rw [add_assoc])⟩)
 --> a : HI ((volume.restrict (Set.Ioi 0)).prod volume) (fun z => g t (‖z.2 - A‖ ^ 2) * (π * g (s + z.1) (‖z.2 - B‖ ^ 2))) (F (t + s) (‖A - B‖ ^ 2))
 refine .of ?_ (Fp p _)
 --> ⊢ ∫ (x : Space), g t (‖x - A‖ ^ 2) * f x = F (t + s) (‖A - B‖ ^ 2)
 rw [←a.2,integral_prod_symm _ a.1]
 --> ⊢ … = ∫ (y : Space), ∫ (x : ℝ) in Set.Ioi 0, g t (‖(x, y).2 - A‖ ^ 2) * (π * g (s + (x, y).1) (‖(x, y).2 - B‖ ^ 2))
 exact integral_congr_ae (H.mono fun x h=>by dsimp only;/-> x : Space;  h : HI (volume.restrict (Set.Ioi 0)) (fun u => π * g (s + u) (‖x - B‖ ^ 2)) (f x)  ⊢ g t (‖x - A‖ ^ 2) * f x = ∫ (x_1 : ℝ) in Set.Ioi 0, g t (‖x - A‖ ^ 2) * (π * g (s + x_1) (‖x - B‖ ^ 2)) -/ rw [integral_const_mul,h.2])
lemma Fpsd {ι} (S:Finset ι) (c s:ι→ℝ) (A:ι→Space) (h:∀i∈S,0<s i) : 0≤∑i∈S,∑j∈S,c i*c j*F (s i+s j) (‖A i-A j‖^2) := …  -- left out, as it's proved elsewhere
abbrev Cf:=Fin 20→Space
abbrev Sm (f:Cf→ℝ):=ContDiff ℝ (⊤:ℕ∞) f
def dir (i:Fin 20) (k:Fin 3) : Cf:=Pi.single i (EuclideanSpace.single k 1)
def D (f:Cf→ℝ) (v x:Cf):=fderiv ℝ f x v
lemma Dc {f} (h:Sm f) (v) : Continuous (D f v) := (h.continuous_fderiv (by simp)).clm_apply continuous_const
lemma Dl {f} (h:Sm f) (v x) : HasDerivAt (fun t:ℝ=>f (x+t•v)) (D f v x) 0 := (h.differentiable (by simp) x).hasFDerivAt.hasLineDerivAt v
lemma ic {f h:Cf→ℝ} (k:HasCompactSupport f) (c:Continuous h) (z:∀x,f x=0→(∀v,D f v x=0)→h x=0) : Integrable h :=
 c.integrable_of_hasCompactSupport (.intro k fun x n=>z x (image_eq_zero_of_notMem_tsupport n) (by simp [D,fderiv_of_notMem_tsupport ℝ n]))
instance : (volume:Measure Cf).IsAddHaarMeasure := Measure.pi.isAddHaarMeasure _
lemma barta {f p q r:Cf→ℝ} (h:Sm f) (k:HasCompactSupport f) (v:Cf) (cp:Continuous p) (cq:Continuous q) (cr:Continuous r) (n:∀x,p x≠0) (a:∀x,HasDerivAt (fun t:ℝ=>p (x+t•v)) (q x) 0) (b:∀x,HasDerivAt (fun t:ℝ=>q (x+t•v)) (r x) 0) : ∃u:Cf→ℝ,HI volume u 0 ∧ ∀x,-r x/p x*f x^2≤D f v x^2-u x := by
 have c:=h.continuous
 --> c : Continuous f
 have d:=Dc h v
 --> d : Continuous (D f v)
 let u:=fun x=>(r x/p x-(q x/p x)^2)*f x^2+2*(q x/p x)*f x*D f v x
 have c1:=cq.div₀ cp n
 --> c1 : Continuous fun x => q x / p x
 have c2:=cr.div₀ cp n
 --> c2 : Continuous fun x => r x / p x
 have i:Integrable u:=ic k (by unfold u;fun_prop (disch:=exact n)) (by intro x a _;/-> x : Cf;  a : f x = 0;  a✝ : ∀ (v : Cf), D f v x = 0  ⊢ u x = 0 -/ simp [u,a])
 refine ⟨u,⟨i,?_⟩,fun x=>by unfold u;rw [neg_div];/-> x : Cf  ⊢ -(r x / p x) * f x ^ 2 ≤ D f v x ^ 2 - ((r x / p x - (q x / p x) ^ 2) * f x ^ 2 + 2 * (q x / p x) * f x * D f v x) -/ nlinarith [sq_nonneg (D f v x-q x/p x*f x)]⟩
 --> ⊢ ∫ (x : Cf), u x = 0
 have:=integral_bilinear_hasLineDerivAt_right_eq_neg_left_of_integrable (μ:=volume) (B:=ContinuousLinearMap.mul ℝ ℝ) (f:=fun _=>1) (f':=fun _=>0) (g:=fun x=>q x/p x*f x^2) (g':=u) (v:=v) (by simp) (by simpa using i) (by simpa using ic (h:=fun x=>q x/p x*f x^2) k (c1.mul (c.pow 2)) (by intro x a _;simp [a])) (fun x _=>hasDerivAt_const (0:ℝ) (1:ℝ)) (fun x _=>show HasDerivAt (fun t:ℝ=>q (x+t•v)/p (x+t•v)*f (x+t•v)^2) (u x) 0 from (((b x).div (a x) (n _)).mul ((Dl h v x).pow 2)).congr_deriv (by have:=n x;simp [u];/-> x : Cf;  x✝ : x ∈ tsupport fun x => 1;  this : p x ≠ 0  ⊢ (r x * p x - q x * q x) / p x ^ 2 * f x ^ 2 + q x / p x * (2 * f x * D f v x) = (r x / p x - (q x / p x) ^ 2) * f x ^ 2 + 2 * (q x / p x) * f x * D f v x -/ field_simp))
 --> this : ∫ (x : Cf), ((ContinuousLinearMap.mul ℝ ℝ) 1) (u x) = -∫ (x : Cf), ((ContinuousLinearMap.mul ℝ ℝ) 0) (q x / p x * f x ^ 2)
 simpa using this
def K (f:Cf→ℝ) (x:Cf):=∑i,∑k,D f (dir i k) x^2/2
lemma Kn (f x) : 0≤K f x := by unfold K;/-> ⊢ 0 ≤ ∑ i, ∑ k, D f (dir i k) x ^ 2 / 2 -/ positivity
lemma Ki {f} (h:Sm f) (k:HasCompactSupport f) : Integrable (K f) := ic k (by have:=Dc h;unfold K;fun_prop) (by intro x _ a;/-> x : Cf;  a✝ : f x = 0;  a : ∀ (v : Cf), D f v x = 0  ⊢ K f x = 0 -/ simp [K,a])
lemma li {V f:Cf→ℝ} (l:LocallyIntegrable V) (h:Sm f) (k:HasCompactSupport f) : Integrable fun x=>V x*f x^2 :=
 l.integrable_smul_right_of_hasCompactSupport (g:=fun x=>f x^2) (h.continuous.pow 2) (k.comp_left (g:=fun t:ℝ=>t^2) (by simp))
def ep (n:ℕ):ℝ:=1/(n+1)
lemma epp (n) : 0<ep n := by unfold ep;positivity
lemma ept : Tendsto ep atTop (𝓝 0) := tendsto_one_div_add_atTop_nhds_zero_nat
lemma epl {f:ℝ→ℝ} {a} (h:ContinuousAt f 0) (e:f 0=a) : Tendsto (fun n=>f (ep n)) atTop (𝓝 a) := e ▸ h.tendsto.comp ept
def En (V f:Cf→ℝ):=∫x,K f x+V x*f x^2
lemma Eh {V f:Cf→ℝ} (l:LocallyIntegrable V) (h:Sm f) (k:HasCompactSupport f) : HI volume (fun x=>K f x+V x*f x^2) (En V f) := ⟨(Ki h k).add (li l h k),rfl⟩
abbrev Pm:=Equiv.Perm (Fin 20)
lemma root {ι} [Fintype ι] {V} (l:LocallyIntegrable V) (f:ι→Cf→ℝ) (h:∀i,Sm (f i)) (k:∀i,HasCompactSupport (f i)) (H:∀u,Sm u→HasCompactSupport u→(∀x y,∑i,f i x^2=∑i,f i y^2→u x=u y)→0≤En V u) : 0≤∑i,En V (f i) := by
 let S:=fun x=>∑i,f i x^2
 have s0 x:0≤S x := by positivity
 have sp n x:0<S x+ep n^2 := by have:=epp n;/-> this : 0 < ep n -/ positivity
 let u:=fun n x=>√(S x+ep n^2)-ep n
 have us n:Sm (u n):=(((ContDiff.sum fun i _=>(h i).pow 2).add contDiff_const).sqrt fun x=>(sp n x).ne').sub contDiff_const
 have uk n:HasCompactSupport (u n):=.intro (isCompact_iUnion k) fun x m=>by
  --> n : ℕ;  x : Cf;  m : x ∉ ⋃ i, tsupport (f i)  ⊢ u n x = 0
  have z i:f i x=0:=image_eq_zero_of_notMem_tsupport fun a=>m (Set.mem_iUnion.2 ⟨i,a⟩)
  simp [u,S,z,(epp n).le]
 have d n v x:D (u n) v x^2≤∑i,D (f i) v x^2 := by
  have a:HasDerivAt (fun t:ℝ=>S (x+t•v)) (2*∑i,f i x*D (f i) v x) 0:=(HasDerivAt.fun_sum fun i _=>(Dl (h i) v x).fun_pow 2).congr_deriv (by simp [mul_sum,mul_assoc])
  rw [(Dl (us n) v x).unique (((a.add_const _).sqrt (sp n _).ne').sub_const _)]
  --> ⊢ ((2 * ∑ i, f i x * D (f i) v x) / (2 * √(S (x + 0 • v) + ep n ^ 2))) ^ 2 ≤ ∑ i, D (f i) v x ^ 2
  simp only [zero_smul,add_zero]
  --> ⊢ ((2 * ∑ i, f i x * D (f i) v x) / (2 * √(S x + ep n ^ 2))) ^ 2 ≤ ∑ i, D (f i) v x ^ 2
  rw [mul_div_mul_left _ _ two_ne_zero,div_pow,sq_sqrt (sp n x).le,div_le_iff₀' (sp n x)]
  --> ⊢ (∑ i, f i x * D (f i) v x) ^ 2 ≤ (S x + ep n ^ 2) * ∑ i, D (f i) v x ^ 2
  exact (sum_mul_sq_le_sq_mul_sq _ _ _).trans (mul_le_mul_of_nonneg_right (le_add_of_nonneg_right (sq_nonneg _)) (by positivity))
 have a:=HI.sum univ fun i _=>HI.i (Ki (h i) (k i))
 --> a : HI volume (fun x => ∑ i, K (f i) x) (∑ i, ∫ (x : Cf), K (f i) x)
 have b:=HI.sum univ fun i _=>HI.i (li l (h i) (k i))
 --> b : HI volume (fun x => ∑ i, V x * f i x ^ 2) (∑ i, ∫ (x : Cf), V x * f i x ^ 2)
 simp only [←mul_sum] at b
 --> b : HI volume (fun x => V x * ∑ i, f i x ^ 2) (∑ i, ∫ (x : Cf), V x * f i x ^ 2)
 have t:=tendsto_integral_of_dominated_convergence (F:=fun n x=>V x*u n x^2) (f:=fun x=>V x*S x) _ (fun n=>(li l (us n) (uk n)).1) b.1.norm (fun n=>.of_forall fun x=>by
  --> n : ℕ;  x : Cf  ⊢ ‖V x * u n x ^ 2‖ ≤ ‖V x * ∑ i, f i x ^ 2‖
  change _≤‖V x*S x‖
  --> ⊢ ‖V x * u n x ^ 2‖ ≤ ‖V x * S x‖
  rw [norm_mul,norm_mul,norm_of_nonneg (s0 x),norm_of_nonneg (sq_nonneg _)]
  --> ⊢ ‖V x‖ * u n x ^ 2 ≤ ‖V x‖ * S x
  gcongr
  --> ⊢ u n x ^ 2 ≤ S x
  have:ep n≤√(S x+ep n^2):=le_sqrt_of_sq_le (by linarith [s0 x])
  unfold u;nlinarith [sq_sqrt (sp n x).le,epp n]) (.of_forall fun x=>epl (f:=fun e=>V x*(√(S x+e^2)-e)^2) (by fun_prop) (by simp [s0]))
 --> t : Tendsto (fun n => ∫ (a : Cf), V a * u n a ^ 2) atTop (𝓝 (∫ (a : Cf), V a * S a))
 simp only [En,fun i=>integral_add (Ki (h i) (k i)) (li l (h i) (k i)),sum_add_distrib]
 --> ⊢ 0 ≤ (∑ x, ∫ (a : Cf), K (f x) a) + ∑ x, ∫ (a : Cf), V a * f x a ^ 2
 rw [←b.2]
 --> ⊢ 0 ≤ (∑ x, ∫ (a : Cf), K (f x) a) + ∫ (x : Cf), (fun x => V x * ∑ i, f i x ^ 2) x
 refine ge_of_tendsto' (t.const_add _) fun n=>(H _ (us n) (uk n) fun x y e=>by simp only [u,S,e]).trans ((Eh l (us n) (uk n)).le (a.add (.i (li l (us n) (uk n)))) (.of_forall fun x=>add_le_add ?_ le_rfl))
 --> n : ℕ;  x : Cf  ⊢ K (u n) x ≤ ∑ i, K (f i) x
 unfold K
 --> ⊢ ∑ i, ∑ k, D (u n) (dir i k) x ^ 2 / 2 ≤ ∑ i, ∑ i_1, ∑ k, D (f i) (dir i_1 k) x ^ 2 / 2
 rw [sum_comm (s:=(univ:Finset ι))];refine sum_le_sum fun i _=>?_
 --> i : Fin 20;  x✝ : i ∈ univ
 --> ⊢ ∑ k, D (u n) (dir i k) x ^ 2 / 2 ≤ ∑ x_1, ∑ k, D (f x_1) (dir i k) x ^ 2 / 2
 rw [sum_comm];refine sum_le_sum fun j _=>?_
 --> j : Fin 3;  x✝ : j ∈ univ  ⊢ D (u n) (dir i j) x ^ 2 / 2 ≤ ∑ x_1, D (f x_1) (dir i j) x ^ 2 / 2
 rw [←sum_div];/-> ⊢ D (u n) (dir i j) x ^ 2 / 2 ≤ (∑ i_1, D (f i_1) (dir i j) x ^ 2) / 2 -/ linarith [d n (dir i j) x]
lemma symmz {V} (l:LocallyIntegrable V) (s:∀(p:Pm) (x:Cf),V (x∘p)=V x) (H:∀u,Sm u→HasCompactSupport u→(∀(p:Pm) (x:Cf),u (x∘p)=u x)→0≤En V u) (f) (h:Sm f) (k:HasCompactSupport f) : 0≤En V f := by
 have m (p:Pm):Sm fun x=>f (x∘p):=h.comp (contDiff_pi.2 fun i=>contDiff_apply ℝ _ (p i))
 have a:=root l (fun (p:Pm) x=>f (x∘p)) m (fun p=>k.comp_homeomorph (Homeomorph.piCongrLeft (Y:=fun _=>Space) p).symm) fun u a b c=>H u a b fun p x=>c _ _ (Fintype.sum_equiv (Equiv.mulLeft p) _ _ fun _=>rfl)
 --> a : 0 ≤ ∑ i, En V fun x => f (x ∘ ⇑i)
 have e (p:Pm):En V (fun x=>f (x∘p))=En V f := by
  refine Eq.trans ?_ ((volume_measurePreserving_piCongrLeft (fun _=>Space) p).symm.integral_comp' _)
  --> ⊢ (En V fun x => f (x ∘ ⇑p)) = ∫ (x : Fin 20 → Space), K f ((MeasurableEquiv.piCongrLeft (fun x => Space) p).symm x) + V ((MeasurableEquiv.piCongrLeft (fun x => Space) p).symm x) * f ((MeasurableEquiv.piCongrLeft (fun x => Space) p).symm x) ^ 2
  refine integral_congr_ae (.of_forall fun x=>?_)
  --> x : Cf  ⊢ (fun x => K (fun x => f (x ∘ ⇑p)) x + V x * (fun x => f (x ∘ ⇑p)) x ^ 2) x = (fun x => …) x
  change K _ x+_=K f (x∘p)+V (x∘p)*f (x∘p)^2
  --> ⊢ K (fun x => f (x ∘ ⇑p)) x + V x * (fun x => f (x ∘ ⇑p)) x ^ 2 = K f (x ∘ ⇑p) + V (x ∘ ⇑p) * f (x ∘ ⇑p) ^ 2
  rw [s,add_left_inj,K,←Equiv.sum_comp p]
  --> ⊢ ∑ i, ∑ k, D (fun x => f (x ∘ ⇑p)) (dir (p i) k) x ^ 2 / 2 = K f (x ∘ ⇑p)
  refine sum_congr rfl fun i _=>sum_congr rfl fun j _=>?_
  --> i : Fin 20;  x✝¹ : i ∈ univ;  j : Fin 3;  x✝ : j ∈ univ
  --> ⊢ D (fun x => f (x ∘ ⇑p)) (dir (p i) j) x ^ 2 / 2 = D f (dir i j) (x ∘ ⇑p) ^ 2 / 2
  rw [(Dl (m p) (dir (p i) j) x).unique (Dl h (dir (p i) j∘p) (x∘p))]
  --> ⊢ D f (dir (p i) j ∘ ⇑p) (x ∘ ⇑p) ^ 2 / 2 = D f (dir i j) (x ∘ ⇑p) ^ 2 / 2
  rw [show dir (p i) j∘p=dir i j from funext fun z=>by simp [dir,Pi.single_apply]]
 simp only [e] at a
 --> a : 0 ≤ ∑ x, En V f
 by_contra n
 --> n : ¬0 ≤ En V f  ⊢ False
 exact a.not_gt (sum_neg (fun _ _=>not_le.1 n) univ_nonempty)
lemma cutoff {V f} (l:LocallyIntegrable V) (H:∀u,Sm u→HasCompactSupport u→0≤En V u) (h:Sm f) (a:Integrable fun x=>f x^2) (b:Integrable (K f)) (c:Integrable fun x=>V x*f x^2) : 0≤En V f := by
 obtain ⟨z,zs,zk,z0,z1⟩:∃z:Cf→ℝ,Sm z∧HasCompactSupport z∧z 0=1∧∀x,z x^2≤1 := by
  let z:ContDiffBump (0:Cf):=⟨1,2,one_pos,one_lt_two⟩
  exact ⟨z,z.contDiff,z.hasCompactSupport,z.one_of_mem_closedBall (by simp [z]),fun x=>pow_le_one₀ z.nonneg z.le_one⟩
 have B v:∃M,∀x,‖D z v x‖≤M:=(Dc zs v).bounded_above_of_compact_support (zk.fderiv_apply ℝ v)
 choose M hM using B
 --> M : Cf → ℝ;  hM : ∀ (v x : Cf), ‖D z v x‖ ≤ M v
 let u:=fun n (x:Cf)=>z (ep n•x)*f x
 have us n:Sm (u n):=(zs.comp (contDiff_const_smul _)).mul h
 have uk n:HasCompactSupport (u n):=(zk.comp_smul (epp n).ne').mul_right
 have d n v x:D (u n) v x=ep n*D z v (ep n•x)*f x+z (ep n•x)*D f v x := by
  refine (Dl (us n) v x).unique ?_
  --> ⊢ HasDerivAt (fun t => u n (x + t • v)) (ep n * D z v (ep n • x) * f x + z (ep n • x) * D f v x) 0
  simpa [u,D,smul_smul,mul_comm] using (Dl zs (ep n•v) (ep n•x)).fun_mul (Dl h v x)
 refine ge_of_tendsto' (tendsto_integral_of_dominated_convergence (F:=fun n x=>K (u n) x+V x*u n x^2) (fun x=>(∑i,∑k,M (dir i k)^2)*f x^2+K f x*2+‖V x*f x^2‖) (fun n=>(Eh l (us n) (uk n)).1.1) (((a.const_mul _).add (b.mul_const _)).add c.norm) (fun n=>.of_forall fun x=>?_) (.of_forall fun x=>?_)) fun n=>H _ (us n) (uk n)
 --> n : ℕ;  x : Cf
 --> ⊢ ‖K (u n) x + V x * u n x ^ 2‖ ≤ (∑ i, ∑ k, M (dir i k) ^ 2) * f x ^ 2 + K f x * 2 + ‖V x * f x ^ 2‖
 · refine norm_add_le_of_le ?_ ?_
   --> ⊢ ‖K (u n) x‖ ≤ (∑ i, ∑ k, M (dir i k) ^ 2) * f x ^ 2 + K f x * 2
   · rw [norm_of_nonneg (Kn _ _)]
     --> ⊢ K (u n) x ≤ (∑ i, ∑ k, M (dir i k) ^ 2) * f x ^ 2 + K f x * 2
     simp only [K,sum_mul,←sum_add_distrib,d]
     --> ⊢ ∑ x_1, ∑ x_2, (ep n * D z (dir x_1 x_2) (ep n • x) * f x + z (ep n • x) * D f (dir x_1 x_2) x) ^ 2 / 2 ≤ ∑ x_1, ∑ x_2, (M (dir x_1 x_2) ^ 2 * f x ^ 2 + D f (dir x_1 x_2) x ^ 2 / 2 * 2)
     refine sum_le_sum fun i _=>sum_le_sum fun k _=>?_
     --> i : Fin 20;  x✝¹ : i ∈ univ;  k : Fin 3;  x✝ : k ∈ univ
     --> ⊢ (ep n * D z (dir i k) (ep n • x) * f x + z (ep n • x) * D f (dir i k) x) ^ 2 / 2 ≤ M (dir i k) ^ 2 * f x ^ 2 + D f (dir i k) x ^ 2 / 2 * 2
     generalize dir i k=v
     --> v : Cf
     --> ⊢ (ep n * D z v (ep n • x) * f x + z (ep n • x) * D f v x) ^ 2 / 2 ≤ M v ^ 2 * f x ^ 2 + D f v x ^ 2 / 2 * 2
     have e:ep n^2≤1:=pow_le_one₀ (epp n).le (div_le_one_of_le₀ (by simp) (by positivity))
     have m:D z v (ep n•x)^2≤M v^2:=sq_le_sq.2 ((hM _ _).trans (le_abs_self _))
     have:=mul_le_mul_of_nonneg_right (mul_le_mul e m (sq_nonneg _) zero_le_one) (sq_nonneg (f x))
     --> this : ep n ^ 2 * D z v (ep n • x) ^ 2 * f x ^ 2 ≤ 1 * M v ^ 2 * f x ^ 2
     nlinarith only [this,mul_le_mul_of_nonneg_right (z1 (ep n•x)) (sq_nonneg (D f v x)),sq_nonneg (ep n*D z v (ep n•x)*f x-z (ep n•x)*D f v x)]
   --> ⊢ ‖V x * u n x ^ 2‖ ≤ ‖V x * f x ^ 2‖
   · simp only [u,mul_pow,norm_mul,norm_of_nonneg (sq_nonneg (_:ℝ))]
     --> ⊢ ‖V x‖ * (z (ep n • x) ^ 2 * f x ^ 2) ≤ ‖V x‖ * f x ^ 2
     exact mul_le_mul_of_nonneg_left (mul_le_of_le_one_left (sq_nonneg _) (z1 _)) (norm_nonneg _)
 --> x : Cf  ⊢ Tendsto (fun n => K (u n) x + V x * u n x ^ 2) atTop (𝓝 (K f x + V x * f x ^ 2))
 · simp only [K,d]
   --> ⊢ Tendsto (fun n => ∑ x_1, ∑ x_2, (ep n * D z (dir x_1 x_2) (ep n • x) * f x + z (ep n • x) * D f (dir x_1 x_2) x) ^ 2 / 2 + V x * u n x ^ 2) atTop (𝓝 (∑ i, ∑ k, D f (dir i k) x ^ 2 / 2 + V x * f x ^ 2))
   have:=Dc zs
   --> this : ∀ (v : Cf), Continuous (D z v)
   have:=zs.continuous
   --> this : Continuous z
   exact epl (f:=fun e=>(∑i,∑k,(e*D z (dir i k) (e•x)*f x+z (e•x)*D f (dir i k) x)^2/2)+V x*(z (e•x)*f x)^2) (Continuous.continuousAt (by fun_prop)) (by simp [z0])
lemma dn (x:Cf) (i k) (A:Space) : HasDerivAt (fun t:ℝ=>‖(x+t•dir i k) i-A‖^2) (2*(x i-A) k) 0 := by
 simpa [dir,EuclideanSpace.inner_single_right] using ((((hasDerivAt_id (0:ℝ)).smul_const (EuclideanSpace.single k (1:ℝ))).const_add (x i)).sub_const A).norm_sq
def ro (e:ℝ) (y:Space):=√(‖y‖^2+e)
lemma rop {e} (h:0<e) (y) : 0<ro e y := by unfold ro;positivity
def Q {ι} (S:Finset ι) (c a r:ι→ℝ):=(∑j∈S,c j*exp (-a j*r j)*(a j/r j-a j^2/2))/∑j∈S,c j*exp (-a j*r j)
section
variable {ι:Type} (S:Finset ι) (ne:S.Nonempty) (c a:ι→ℝ) (A:ι→Space) (H:∀j∈S,0<c j∧0≤a j) {f:Cf→ℝ} (h:Sm f) (k:HasCompactSupport f) (i:Fin 20)
include h k
lemma Kii : Integrable fun x=>∑k,D f (dir i k) x^2/2 := ic k (by have:=Dc h;fun_prop) (by intro x _ a;/-> x : Cf;  a✝ : f x = 0;  a : ∀ (v : Cf), D f v x = 0  ⊢ ∑ k, D f (dir i k) x ^ 2 / 2 = 0 -/ simp [a])
include ne H
lemma reg {e} (he:0<e) : Integrable (fun x=>Q S c a (fun j=>ro e (x i-A j))*f x^2) ∧ ∫x,Q S c a (fun j=>ro e (x i-A j))*f x^2≤∫x,∑k,D f (dir i k) x^2/2 := by
 let r:=fun j (x:Cf)=>ro e (x i-A j)
 have rp j x:0<r j x:=rop he _
 have rc j:Continuous (r j):=by unfold r ro;/-> ⊢ Continuous fun x => √(‖x i - A j‖ ^ 2 + e) -/ fun_prop
 let w:=fun j x=>(r j x)⁻¹
 have wc j:Continuous (w j):=(rc j).inv₀ fun x=>(rp j x).ne'
 let E:=fun j x=>c j*exp (-a j*r j x)
 have ec j:Continuous (E j):=continuous_const.mul (continuous_const.mul (rc j)).rexp
 have pp x:0<∑j∈S,E j x:=sum_pos (fun j m=>mul_pos (H j m).1 (exp_pos _)) ne
 have I:Integrable (fun x=>Q S c a (fun j=>r j x)*f x^2):=ic k (((continuous_finset_sum S fun j _=>(ec j).mul ((continuous_const.mul (wc j)).sub continuous_const)).div (continuous_finset_sum S fun j _=>ec j) fun x=>(pp x).ne').mul (h.continuous.pow 2)) (by intro x a _;/-> H : ∀ j ∈ S, 0 < c j ∧ 0 ≤ a✝¹ j;  x : Cf;  a : f x = 0;  a✝ : ∀ (v : Cf), D f v x = 0  ⊢ (Q S c a✝¹ fun j => r j x) * f x ^ 2 = 0 -/ simp [a])
 let T:=fun l j (x:Cf)=>E j x*(-a j*w j x+(a j^2*w j x^2+a j*w j x^3)*(x i-A j) l^2)
 have dr j l x:HasDerivAt (fun t:ℝ=>r j (x+t•dir i l)) ((x i-A j) l*w j x) 0:=(((dn x i l (A j)).add_const e).sqrt (by positivity)).congr_deriv (by simp [w,r,ro];/-> j : ι;  l : Fin 3;  x : Cf  ⊢ 2 * ((x i).ofLp l - (A j).ofLp l) / (2 * √(‖x i - A j‖ ^ 2 + e)) = ((x i).ofLp l - (A j).ofLp l) * (√(‖x i - A j‖ ^ 2 + e))⁻¹ -/ ring)
 have de j l x:HasDerivAt (fun t:ℝ=>E j (x+t•dir i l)) (-a j*E j x*w j x*(x i-A j) l) 0:=(((dr j l x).const_mul _).exp.const_mul _).congr_deriv (by simp [E];/-> j : ι;  l : Fin 3;  x : Cf  ⊢ c j * (rexp (-(a j * r j x)) * (a j * (((x i).ofLp l - (A j).ofLp l) * w j x))) = a j * (c j * rexp (-(a j * r j x))) * w j x * ((x i).ofLp l - (A j).ofLp l) -/ ring)
 have B l:=barta (p:=fun x=>∑j∈S,E j x) (q:=fun x=>∑j∈S,-a j*E j x*w j x*(x i-A j) l) (r:=fun x=>∑j∈S,T l j x) h k (dir i l) (continuous_finset_sum S fun j _=>ec j) (by clear_value E w;fun_prop) (by unfold T;clear_value E w;fun_prop) (fun x=>(pp x).ne') (fun x=>.fun_sum fun j _=>de j l x) (fun x=>.fun_sum fun j _=>by
  --> l : Fin 3;  x : Cf;  j : ι;  x✝ : j ∈ S
  --> ⊢ HasDerivAt (fun t => -a j * E j (x + t • dir i l) * w j (x + t • dir i l) * ((x + t • dir i l) i - A j).ofLp l) (T l j x) 0
  have d:HasDerivAt (fun t:ℝ=>((x+t•dir i l) i-A j) l) 1 0:=by simpa [dir] using (hasDerivAt_id' (0:ℝ)).const_add (x i l)
  exact ((((de j l x).const_mul _).mul ((dr j l x).inv (rp _ _).ne')).mul d).congr_deriv (by simp [T,w];/-> ⊢ (a j * (a j * E j x * (r j x)⁻¹ * ((x i).ofLp l - (A j).ofLp l)) * (r j x)⁻¹ + -(a j * E j x * (-(((x i).ofLp l - (A j).ofLp l) * (r j x)⁻¹) / r j x ^ 2))) * ((x i).ofLp l - (A j).ofLp l) + -(a j * E j x * (r j x)⁻¹) = E j x * (-(a j * (r j x)⁻¹) + (a j ^ 2 * (r j x ^ 2)⁻¹ + a j * (r j x ^ 3)⁻¹) * ((x i).ofLp l - (A j).ofLp l) ^ 2) -/ ring))
 --> B : ∀ (l : Fin 3), ∃ u, HI volume u 0 ∧ ∀ (x : Cf), ((-∑ j ∈ S, T l j x) / ∑ j ∈ S, E j x) * f x ^ 2 ≤ D f (dir i l) x ^ 2 - u x
 choose u u0 ul using B
 --> u : Fin 3 → Cf → ℝ;  u0 : ∀ (l : Fin 3), HI volume (u l) 0
 --> ul : ∀ (l : Fin 3) (x : Cf), ((-∑ j ∈ S, T l j x) / ∑ j ∈ S, E j x) * f x ^ 2 ≤ D f (dir i l) x ^ 2 - u l x
 refine ⟨I,(HI.i I).le (((HI.i (Kii h k i)).sub ((HI.sum univ fun l _=>u0 l).mul (1/2))).eq (fun _=>rfl) (by simp)) (.of_forall fun x=>?_)⟩
 --> x : Cf  ⊢ (Q S c a fun j => r j x) * f x ^ 2 ≤ ∑ k, D f (dir i k) x ^ 2 / 2 - 1 / 2 * ∑ i, u i x
 have z:Q S c a (fun j=>r j x)≤(∑j∈S,(-1/2)*(T 0 j x+T 1 j x+T 2 j x))/∑j∈S,E j x := by
  refine div_le_div_of_nonneg_right (sum_le_sum fun j m=>?_) (pp x).le
  --> j : ι;  m : j ∈ S
  --> ⊢ c j * rexp (-a j * (fun j => r j x) j) * (a j / (fun j => r j x) j - a j ^ 2 / 2) ≤ …
  obtain ⟨_,_⟩:=H j m
  --> left✝ : 0 < c j;  right✝ : 0 ≤ a j
  have p:=rp j x
  --> p : 0 < r j x
  have s:r j x^2=‖x i-A j‖^2+e:=sq_sqrt (by positivity)
  rw [n2] at s
  --> s : r j x ^ 2 = (x i - A j).ofLp 0 ^ 2 + (x i - A j).ofLp 1 ^ 2 + (x i - A j).ofLp 2 ^ 2 + e
  have:0≤E j x*(a j^2*w j x^2+a j*w j x^3)*e/2:=by unfold E w;/-> ⊢ 0 ≤ c j * rexp (-a j * r j x) * (a j ^ 2 * (r j x)⁻¹ ^ 2 + a j * (r j x)⁻¹ ^ 3) * e / 2 -/ positivity
  refine (le_add_of_nonneg_right this).trans_eq ?_
  --> ⊢ … + E j x * (a j ^ 2 * w j x ^ 2 + a j * w j x ^ 3) * e / 2 = …
  simp only [T,w,E,show (x i-A j) 0^2=r j x^2-e-(x i-A j) 1^2-(x i-A j) 2^2 by linarith]
  field_simp;/-> ⊢ a j * (r j x ^ 2 * (2 - a j * r j x) + (a j * r j x + 1) * e) = -(a j * (-r j x ^ 2 + (a j * r j x + 1) * (r j x ^ 2 - e - (x i - A j).ofLp 1 ^ 2 - (x i - A j).ofLp 2 ^ 2) + (-r j x ^ 2 + (a j * r j x + 1) * (x i - A j).ofLp 1 ^ 2) + (-r j x ^ 2 + (a j * r j x + 1) * (x i - A j).ofLp 2 ^ 2))) -/ ring
 refine (mul_le_mul_of_nonneg_right z (sq_nonneg _)).trans ?_
 --> ⊢ ((∑ j ∈ S, -1 / 2 * (T 0 j x + T 1 j x + T 2 j x)) / ∑ j ∈ S, E j x) * f x ^ 2 ≤ …
 simp only [←mul_sum,sum_add_distrib,Fin.sum_univ_three]
 --> ⊢ (-1 / 2 * (∑ x_1 ∈ S, T 0 x_1 x + ∑ x_1 ∈ S, T 1 x_1 x + ∑ x_1 ∈ S, T 2 x_1 x) / ∑ j ∈ S, E j x) * f x ^ 2 ≤ D f (dir i 0) x ^ 2 / 2 + D f (dir i 1) x ^ 2 / 2 + D f (dir i 2) x ^ 2 / 2 - 1 / 2 * (u 0 x + u 1 x + u 2 x)
 linear_combination (ul 0 x+ul 1 x+ul 2 x)/2
lemma one (L:∀j,LocallyIntegrable fun x:Cf=>1/‖x i-A j‖) (n:∀ᵐ x:Cf,∀j,0<‖x i-A j‖) : Integrable (fun x=>Q S c a (fun j=>‖x i-A j‖)*f x^2) ∧ ∫x,Q S c a (fun j=>‖x i-A j‖)*f x^2≤∫x,∑k,D f (dir i k) x^2/2 := by
 have R m:=reg S ne c a A H h k i (epp m)
 --> R : ∀ (m : ℕ), Integrable (fun x => (Q S c a fun j => ro (ep m) (x i - A j)) * f x ^ 2) volume ∧ ∫ (x : Cf), (Q S c a fun j => ro (ep m) (x i - A j)) * f x ^ 2 ≤ ∫ (x : Cf), ∑ k, D f (dir i k) x ^ 2 / 2
 let B:=fun x:Cf=>(∑j∈S,(a j/‖x i-A j‖+a j^2/2))*f x^2
 have I:Integrable B:=li (locallyIntegrable_finset_sum _ fun j _=>by simpa [Pi.add_def,div_eq_mul_inv] using ((L j).smul (a j)).add (locallyIntegrable_const (a j^2*2⁻¹))) h k
 have b:∀ᵐ x:Cf,∀m,‖Q S c a (fun j=>ro (ep m) (x i-A j))*f x^2‖≤B x:=n.mono fun x n m=>by
  --> x : Cf;  n : ∀ (j : ι), 0 < ‖x i - A j‖;  m : ℕ
  --> ⊢ ‖(Q S c a fun j => ro (ep m) (x i - A j)) * f x ^ 2‖ ≤ B x
  rw [norm_mul,norm_of_nonneg (sq_nonneg _)]
  --> ⊢ ‖Q S c a fun j => ro (ep m) (x i - A j)‖ * f x ^ 2 ≤ B x
  refine mul_le_mul_of_nonneg_right ?_ (sq_nonneg _)
  --> ⊢ ‖Q S c a fun j => ro (ep m) (x i - A j)‖ ≤ ∑ j ∈ S, (a j / ‖x i - A j‖ + a j ^ 2 / 2)
  have p j (z:j∈S):=mul_pos (H j z).1 (exp_pos (-a j*ro (ep m) (x i-A j)))
  --> p : ∀ j ∈ S, 0 < c j * rexp (-a j * ro (ep m) (x i - A j))
  rw [Q,norm_div,norm_of_nonneg (sum_pos p ne).le,div_le_iff₀' (sum_pos p ne),sum_mul]
  --> ⊢ ‖∑ j ∈ S, c j * rexp (-a j * ro (ep m) (x i - A j)) * (a j / ro (ep m) (x i - A j) - a j ^ 2 / 2)‖ ≤ ∑ i_1 ∈ S, c i_1 * rexp (-a i_1 * ro (ep m) (x i - A i_1)) * …
  refine norm_sum_le_of_le _ fun j z=>?_
  --> j : ι;  z : j ∈ S  ⊢ ‖…‖ ≤ c j * rexp (-a j * ro (ep m) (x i - A j)) * …
  rw [norm_mul,norm_of_nonneg (p j z).le]
  --> ⊢ … * ‖a j / ro (ep m) (x i - A j) - a j ^ 2 / 2‖ ≤ …
  refine mul_le_mul_of_nonneg_left (le_trans ?_ (single_le_sum (fun j z=>by have:=(H j z).2;positivity) z)) (p j z).le
  --> ⊢ ‖a j / ro (ep m) (x i - A j) - a j ^ 2 / 2‖ ≤ a j / ‖x i - A j‖ + a j ^ 2 / 2
  refine norm_sub_le_of_le ?_ (norm_of_nonneg (by positivity)).le
  --> ⊢ ‖a j / ro (ep m) (x i - A j)‖ ≤ a j / ‖x i - A j‖
  rw [norm_of_nonneg (div_nonneg (H j z).2 (rop (epp m) _).le)]
  --> ⊢ a j / ro (ep m) (x i - A j) ≤ a j / ‖x i - A j‖
  exact div_le_div_of_nonneg_left (H j z).2 (n j) (le_sqrt_of_sq_le (by linarith [epp m]))
 have t:∀ᵐ x:Cf,Tendsto (fun m=>Q S c a (fun j=>ro (ep m) (x i-A j))*f x^2) atTop (𝓝 (Q S c a (fun j=>‖x i-A j‖)*f x^2)):=n.mono fun x n=>by
  --> x : Cf;  n : ∀ (j : ι), 0 < ‖x i - A j‖
  --> ⊢ Tendsto (fun m => (Q S c a fun j => ro (ep m) (x i - A j)) * f x ^ 2) atTop (𝓝 ((Q S c a fun j => ‖x i - A j‖) * f x ^ 2))
  have r j:=epl (f:=fun e=>ro e (x i-A j)) (a:=‖x i-A j‖) (by unfold ro;fun_prop) (by simp [ro])
  --> r : ∀ (j : ι), Tendsto (fun n => ro (ep n) (x i - A j)) atTop (𝓝 ‖x i - A j‖)
  have e j:=((r j).const_mul (-a j)).rexp.const_mul (c j)
  --> e : ∀ (j : ι), Tendsto (fun x_1 => c j * rexp (-a j * ro (ep x_1) (x i - A j))) atTop (𝓝 (c j * rexp (-a j * ‖x i - A j‖)))
  exact ((tendsto_finset_sum S fun j _=>(e j).mul ((tendsto_const_nhds.div (r j) (n j).ne').sub_const _)).div (tendsto_finset_sum S fun j _=>e j) (sum_pos (fun j z=>mul_pos (H j z).1 (exp_pos _)) ne).ne').mul_const _
 exact ⟨I.mono' (aestronglyMeasurable_of_tendsto_ae _ (fun m=>(R m).1.1) t) (by filter_upwards [b,t] with x b t using le_of_tendsto' t.norm b),le_of_tendsto' (tendsto_integral_of_dominated_convergence B (fun m=>(R m).1.1) I (fun m=>b.mono fun _ b=>b m) t) fun m=>(R m).2⟩
end
open Numerics
def R (b:ℕ):Space:= !₂[X b,Y b,0]
lemma Rd (a b) : ‖R a-R b‖^2=dd a b := by simp [n2,R,dd]
lemma cover (g:ℕ→ℝ) {r} (n) (a:g 0≤r) (b:r≤g (n+1)) : ∃k<n+1,g k≤r∧r≤g (k+1) := by
 induction n with
 | zero=>exact ⟨0,by simp,a,b⟩
 | succ n I=>
  rcases le_total r (g (n+1)) with h|h
  · obtain ⟨k,l,m⟩:=I h;exact ⟨k,by omega,m⟩
  · exact ⟨n+1,by omega,h,b⟩
lemma cs {j r} (n:ℕ) (a:gr j≤r) (b:r≤gr (j+1)) : ∃k<n+1,gr j≤ sub j k (n+1)∧sub j k (n+1)≤r∧r≤ sub j (k+1) (n+1) := by
 obtain ⟨k,l,m⟩:=cover (fun k=>sub j k (n+1)) (r:=r) n (by simpa [Numerics.sub]) (by unfold Numerics.sub;rw [mul_div_cancel_right₀ _ (by positivity)];/-> ⊢ r ≤ gr j + (gr (j + 1) - gr j) -/ linarith)
 --> k : ℕ;  l : k < n + 1;  m : sub j k (n + 1) ≤ r ∧ r ≤ sub j (k + 1) (n + 1)
 have:=sub_nonneg.2 (a.trans b)
 --> this : 0 ≤ gr (j + 1) - gr j
 exact ⟨k,l,le_add_of_nonneg_right (by positivity),m⟩
lemma mnl (m f:ℕ→ℝ) (h:∀k,m (k+1)=min (m k) (f k)) {n k} (l:k<n) : m n≤f k := by
 induction l with
 --> ⊢ m k.succ ≤ f k
 | refl=>exact (h _).trans_le (min_le_right _ _)
 --> a✝ : k.succ.le m✝;  I : m m✝ ≤ f k  ⊢ m m✝.succ ≤ f k
 | step _ I=>exact (h _).trans_le ((min_le_left _ _).trans I)
lemma mm {l h r d e:ℝ} (a:l≤r) (b:r≤h) (p:0≤r) (c:d≤e) : min (d*l) (d*h)≤e*r := by
 rcases le_total 0 d with z|z
 --> z : 0 ≤ d
 · exact min_le_of_left_le (by nlinarith)
 --> z : d ≤ 0
 · exact min_le_of_right_le (by nlinarith)
lemma Zp (b) : 0≤Z b := by unfold Z;/-> ⊢ 0 ≤ ↑(if b = 0 then 7 else if b = 1 then 5 else 3) -/ split_ifs <;> norm_num
lemma otl (a b) : ot a b<5 := Nat.mod_lt _ (by norm_num)
lemma spl {a} (h:a<5) (f:ℕ→ℝ) : ∑b∈range 5,f b=f a+∑b∈range 4,f (ot a b) := by
 interval_cases a <;> simp [sum_range_succ,ot] <;> ring
lemma cu (i:ℕ) {t:ℝ} (h:t^2≤1) : ∃u< pn i,max (|uc i u|-1/(pn i:ℝ)) 0^2≤t^2 ∧ ∀d,|(t-uc i u)*d|≤1/(pn i:ℝ)*|d| := by
 obtain ⟨n,e⟩:∃n,pn i=n+1:=⟨_,rfl⟩
 obtain ⟨u,l,a,b⟩:=cover (fun u=>u/(pn i:ℝ)*2-1) (r:=t) n (by norm_num;nlinarith) (by rw [e,div_self (by positivity)];/-> ⊢ t ≤ 1 * 2 - 1 -/ nlinarith)
 --> u : ℕ;  l : u < n + 1;  a : ↑u / ↑(pn i) * 2 - 1 ≤ t;  b : t ≤ ↑(u + 1) / ↑(pn i) * 2 - 1
 rw [←e] at l
 --> l : u < pn i
 have z:|t-uc i u|≤1/(pn i:ℝ):=by push_cast at b;unfold uc;rw [abs_le];simp only [div_eq_mul_inv] at a b ⊢;/-> a : ↑u * (↑(pn i))⁻¹ * 2 - 1 ≤ t;  b : t ≤ (↑u + 1) * (↑(pn i))⁻¹ * 2 - 1  ⊢ -(1 * (↑(pn i))⁻¹) ≤ t - ((↑u + 0.5) * 2 * (↑(pn i))⁻¹ - 1) ∧ t - ((↑u + 0.5) * 2 * (↑(pn i))⁻¹ - 1) ≤ 1 * (↑(pn i))⁻¹ -/ constructor <;> linarith
 refine ⟨u,l,?_,fun d=>by rw [abs_mul];/-> d : ℝ  ⊢ |t - uc i u| * |d| ≤ 1 / ↑(pn i) * |d| -/ gcongr⟩
 --> ⊢ max (|uc i u| - 1 / ↑(pn i)) 0 ^ 2 ≤ t ^ 2
 rw [←sq_abs t];rw [abs_sub_comm] at z
 --> z : |uc i u - t| ≤ 1 / ↑(pn i)  ⊢ max (|uc i u| - 1 / ↑(pn i)) 0 ^ 2 ≤ |t| ^ 2
 exact pow_le_pow_left₀ (le_max_right _ _) (max_le (by linarith [abs_sub_abs_le_abs_sub (uc i u) t]) (abs_nonneg _)) 2
lemma geo (x:Space) (a i) (p:0<‖x-R a‖) (z:0≤gr i) (l:gr i≤‖x-R a‖) (h:‖x-R a‖≤gr (i+1)) : ∃u< pn i,∃v< pn i,max (|uc i u|-1/(pn i:ℝ)) 0^2+max (|uc i v|-1/(pn i:ℝ)) 0^2≤1 ∧ ∀b,‖x-R a‖≤‖x-R b‖→lo a i u v b≤‖x-R b‖∧‖x-R b‖≤hi a i u v b := by
 have e:=n2 (x-R a)
 --> e : ‖x - R a‖ ^ 2 = (x - R a).ofLp 0 ^ 2 + (x - R a).ofLp 1 ^ 2 + (x - R a).ofLp 2 ^ 2
 generalize ‖x-R a‖=r at *
 --> r : ℝ;  p : 0 < r;  l : gr i ≤ r;  h : r ≤ gr (i + 1)
 --> e : r ^ 2 = (x - R a).ofLp 0 ^ 2 + (x - R a).ofLp 1 ^ 2 + (x - R a).ofLp 2 ^ 2
 --> ⊢ ∃ u < pn i, ∃ v < pn i, … ∧ ∀ (b : ℕ), r ≤ ‖x - R b‖ → …
 let s:=(x-R a) 0/r
 let t:=(x-R a) 1/r
 have st:s^2+t^2≤1:=by unfold s t;field_simp;/-> ⊢ (x - R a).ofLp 0 ^ 2 + (x - R a).ofLp 1 ^ 2 ≤ r ^ 2 -/ nlinarith
 have E b:‖x-R b‖^2=r^2+dd a b+2*((s*(X a-X b)+t*(Y a-Y b))*r):=by rw [e,n2];simp [s,t,R,dd];field_simp;/-> ⊢ (x.ofLp 0 - X b) ^ 2 + (x.ofLp 1 - Y b) ^ 2 + x.ofLp 2 ^ 2 = (x.ofLp 0 - X a) ^ 2 + (x.ofLp 1 - Y a) ^ 2 + x.ofLp 2 ^ 2 + ((X a - X b) ^ 2 + (Y a - Y b) ^ 2) + 2 * ((x.ofLp 0 - X a) * (X a - X b) + (x.ofLp 1 - Y a) * (Y a - Y b)) -/ ring
 clear_value s t
 --> s t : ℝ
 obtain ⟨u,u1,u2,u3⟩:=cu i (t:=s) (by nlinarith only [st])
 --> u : ℕ;  u1 : u < pn i;  u2 : max (|uc i u| - 1 / ↑(pn i)) 0 ^ 2 ≤ s ^ 2
 --> u3 : ∀ (d : ℝ), |(s - uc i u) * d| ≤ 1 / ↑(pn i) * |d|
 obtain ⟨v,v1,v2,v3⟩:=cu i (t:=t) (by nlinarith only [st])
 --> v : ℕ;  v1 : v < pn i;  v2 : max (|uc i v| - 1 / ↑(pn i)) 0 ^ 2 ≤ t ^ 2
 --> v3 : ∀ (d : ℝ), |(t - uc i v) * d| ≤ 1 / ↑(pn i) * |d|
 refine ⟨u,u1,v,v1,by linarith,fun b n=>?_⟩
 --> b : ℕ;  n : r ≤ ‖x - R b‖
 obtain ⟨_,_⟩:=abs_le.1 (u3 (X a-X b))
 --> left✝ : -(1 / ↑(pn i) * |X a - X b|) ≤ (s - uc i u) * (X a - X b)
 --> right✝ : (s - uc i u) * (X a - X b) ≤ 1 / ↑(pn i) * |X a - X b|
 obtain ⟨_,_⟩:=abs_le.1 (v3 (Y a-Y b))
 --> left✝ : -(1 / ↑(pn i) * |Y a - Y b|) ≤ (t - uc i v) * (Y a - Y b)
 --> right✝ : (t - uc i v) * (Y a - Y b) ≤ 1 / ↑(pn i) * |Y a - Y b|
 have:=mm (d:=ml i a b u v (-1)) (e:=s*(X a-X b)+t*(Y a-Y b)) l h p.le (by unfold ml;rw [div_eq_mul_one_div];/-> ⊢ uc i u * (X a - X b) + uc i v * (Y a - Y b) + -1 * (|X a - X b| + |Y a - Y b|) * (1 / ↑(pn i)) ≤ s * (X a - X b) + t * (Y a - Y b) -/ linarith)
 --> this : min (ml i a b u v (-1) * gr i) (ml i a b u v (-1) * gr (i + 1)) ≤ (s * (X a - X b) + t * (Y a - Y b)) * r
 have:=mm (d:= -ml i a b u v 1) (e:= -(s*(X a-X b)+t*(Y a-Y b))) l h p.le (by unfold ml;rw [div_eq_mul_one_div];/-> ⊢ -(uc i u * (X a - X b) + uc i v * (Y a - Y b) + 1 * (|X a - X b| + |Y a - Y b|) * (1 / ↑(pn i))) ≤ -(s * (X a - X b) + t * (Y a - Y b)) -/ linarith)
 --> this : min (-ml i a b u v 1 * gr i) (-ml i a b u v 1 * gr (i + 1)) ≤ -(s * (X a - X b) + t * (Y a - Y b)) * r
 have:=pow_le_pow_left₀ z l 2
 --> this : gr i ^ 2 ≤ r ^ 2
 have:=pow_le_pow_left₀ p.le h 2
 --> this : r ^ 2 ≤ gr (i + 1) ^ 2
 have:=pow_le_pow_left₀ p.le n 2
 --> this : r ^ 2 ≤ ‖x - R b‖ ^ 2
 have:=E b
 --> this : ‖x - R b‖ ^ 2 = r ^ 2 + dd a b + 2 * ((s * (X a - X b) + t * (Y a - Y b)) * r)
 exact ⟨sqrt_le_iff.2 ⟨norm_nonneg _,max_le (by linarith [sq_nonneg (gr i)]) (by linarith)⟩,le_sqrt_of_sq_le (le_max_of_le_right (by linarith))⟩
section
variable (H:Facts)
include H
lemma mon {b l h} (B:b<5) (L:l≤h) : ph b h≤ph b l∧t1 b h≤t1 b l∧t2 b h≤t2 b l := by
 refine ⟨?_,?_,?_⟩ <;> refine sum_le_sum fun k m=>?_ <;> obtain ⟨_,_⟩:=H.2.1 b B k (mem_range.1 m) <;> exact mul_le_mul_of_nonneg_left (exp_le_exp.2 (by nlinarith)) (by positivity)
lemma poss {b} (B:b<5) (r) : 0<ph b r∧0≤t1 b r∧0≤t2 b r := by
 refine ⟨sum_pos ?_ (by simp),sum_nonneg ?_,sum_nonneg ?_⟩ <;> intro k m <;> obtain ⟨_,_⟩:=H.2.1 b B k (mem_range.1 m) <;> positivity
lemma vm (s) {b l h} (B:b<5) (p:0≤l) (L:l≤h) : vh s b h≤vh s b l := sum_le_sum fun k m=>by
 --> ⊢ q b k * F (sv s + w b k) (h ^ 2) ≤ q b k * F (sv s + w b k) (l ^ 2)
 obtain ⟨a,b⟩:=H.1 b B k (mem_range.1 m)
 --> B : b✝ < 5;  a : q b✝ k ≥ 0;  b : w b✝ k > 0
 --> ⊢ q b✝ k * F (sv s + w b✝ k) (h ^ 2) ≤ q b✝ k * F (sv s + w b✝ k) (l ^ 2)
 exact mul_le_mul_of_nonneg_left (Fm (add_pos (exp_pos _) b) (by gcongr)) a
lemma rng (s) {b j n r} (B:b<5) (n0:0<n) (j0:0<j) (j1:j+n≤660) (l:gr j≤r) (h:r≤gr (j+n)) : m2 s b j n≤piece s b r r := by
 obtain ⟨n,rfl⟩:=Nat.exists_eq_add_one_of_ne_zero n0.ne'
 --> n0 : 0 < n + 1;  j1 : j + (n + 1) ≤ 660;  h : r ≤ gr (j + (n + 1))
 --> ⊢ m2 s b j (n + 1) ≤ piece s b r r
 obtain ⟨k,k1,l,h⟩:=cover (fun k=>gr (j+k)) n l h
 --> k : ℕ;  k1 : k < n + 1;  l : gr (j + k) ≤ r;  h : r ≤ gr (j + (k + 1))
 obtain ⟨m,m0,z,l,h⟩:=cs 15 l h
 --> m : ℕ;  m0 : m < 15 + 1;  z : gr (j + k) ≤ sub (j + k) m (15 + 1);  l : sub (j + k) m (15 + 1) ≤ r
 --> h : r ≤ sub (j + k) (m + 1) (15 + 1)
 have p:=lt_of_lt_of_le ((H.2.2.2.2.2.1 (j+k) (by omega)).resolve_left (by omega)) z
 --> p : 0 < sub (j + k) m (15 + 1)
 have rp:=p.trans_le l
 --> rp : 0 < r
 refine (mnl (m2 s b j) (fun k=>cell s b (j+k)) (fun k=>by rw [m2];simp) k1).trans ((mnl (m1 s b (j+k)) (fun m=>piece s b (sub (j+k) m 16) (sub (j+k) (m+1) 16)) (fun k=>by rw [m1];simp) m0).trans ?_)
 --> ⊢ piece s b (sub (j + k) m 16) (sub (j + k) (m + 1) 16) ≤ piece s b r r
 unfold piece;split_ifs
 --> h✝ : s = 0
 --> ⊢ t1 b (sub (j + k) (m + 1) 16) / sub (j + k) (m + 1) 16 - t2 b (sub (j + k) m 16) ≤ t1 b r / r - t2 b r
 · exact sub_le_sub (div_le_div₀ (poss H B _).2.1 (mon H B h).2.1 rp h) (mon H B l).2.2
 --> h✝ : ¬s = 0
 --> ⊢ vh (s - 1) b (sub (j + k) (m + 1) 16) - Z b / sub (j + k) m 16 ≤ vh (s - 1) b r - Z b / r
 · exact sub_le_sub (vm H _ B rp.le h) (div_le_div_of_nonneg_left (Zp _) p l)
lemma php (r:ℕ→ℝ) : 0<∑b∈range 5,ph b (r b) := sum_pos (fun b m=>(poss H (mem_range.1 m) _).1) (by simp)
lemma point (x:Space) (p:∀b,0<‖x-R b‖) : ∃s,0≤(∑b∈range 5,piece 0 b ‖x-R b‖ ‖x-R b‖)+((∑b∈range 5,piece (s+1) b ‖x-R b‖ ‖x-R b‖)-F (2*sv s) 0/2-en)*∑b∈range 5,ph b ‖x-R b‖ := by
 obtain ⟨a,a5,N⟩:=exists_min_image (range 5) (fun b=>‖x-R b‖) (by simp)
 --> a : ℕ;  a5 : a ∈ range 5;  N : ∀ x' ∈ range 5, ‖x - R a‖ ≤ ‖x - R x'‖
 simp only [Finset.mem_range] at a5 N
 --> a5 : a < 5;  N : ∀ x' < 5, ‖x - R a‖ ≤ ‖x - R x'‖
 have pp:=php H fun b=>‖x-R b‖
 --> pp : 0 < ∑ b ∈ range 5, ph b ‖x - R b‖
 have ⟨_,cp,g0,_,ck,g1,tl,_⟩:=H
 --> left✝¹ : ∀ b < 5, ∀ k < 10, q b k ≥ 0 ∧ w b k > 0;  cp : ∀ b < 5, ∀ k < 6, c b k > 0 ∧ ex b k ≥ 0
 --> g0 : gr 0 = 0 ∧ ∀ i < 571, gr i ≥ 0;  left✝ : ∀ i < 660, gr i ≤ gr (i + 1)
 --> g1 : ∀ i < 660, i = 0 ∨ gr i > 0
 --> tl : 0.1 ≤ -21 / gr 570 - F (2 * sv 79) 0 / 2 - en ∧ ∀ b < 5, ex b 5 = 0 ∧ t2 b (gr 570) ≤ 0.1 * c b 5
 --> right✝ : (∀ a < 5, ∀ k < 14, oc a k > 0 ∧ ow a k > 0) ∧ (∀ a < 5, nm a > 0) ∧ (∀ i < 20, site i < 5) ∧ -190.7891 ≤ 20 * en - (∑ a ∈ range 5, ∑ k ∈ range 10, ∑ b ∈ range 5, ∑ l ∈ range 10, q a k * q b l * F (w a k + w b l) (dd a b)) / 2 + nuc ∧ ∑ i ∈ range 20, ke (site i) + (∑ i ∈ range 20, (∑ j ∈ range i, ee (site i) (site j) - ∑ b ∈ range 5, Z b * pe (site i) b 0) + nuc) < -154.794 ∧ True
 rcases le_total (gr 570) ‖x-R a‖ with h|h
 --> h : gr 570 ≤ ‖x - R a‖
 · use 79
   --> ⊢ 0 ≤ … + (∑ b ∈ range 5, piece (79 + 1) b ‖x - R b‖ ‖x - R b‖ - F (2 * sv 79) 0 / 2 - en) * ∑ b ∈ range 5, ph b ‖x - R b‖
   have gp:=(g1 570 (by norm_num)).resolve_left (by norm_num)
   --> gp : gr 570 > 0
   have u:∑b∈range 5,-Z b/gr 570≤∑b∈range 5,piece (79+1) b ‖x-R b‖ ‖x-R b‖:=sum_le_sum fun b m=>by
    --> b : ℕ;  m : b ∈ range 5  ⊢ -Z b / gr 570 ≤ piece (79 + 1) b ‖x - R b‖ ‖x - R b‖
    have B:=mem_range.1 m
    --> B : b < 5
    have:0≤vh 79 b ‖x-R b‖:=sum_nonneg fun k m=>mul_nonneg (H.1 b B k (mem_range.1 m)).1 (Fp (add_pos (exp_pos _) (H.1 b B k (mem_range.1 m)).2) _).le
    have:=div_le_div_of_nonneg_left (Zp b) gp (h.trans (N b B))
    --> this : Z b / ‖x - R b‖ ≤ Z b / gr 570
    norm_num [piece,neg_div];/-> ⊢ Z b / ‖x - R b‖ ≤ vh 79 b ‖x - R b‖ + Z b / gr 570 -/ linarith
   rw [show ∑b∈range 5,-Z b/gr 570= -21/gr 570 by simp [sum_range_succ,Z];ring] at u
   --> u : -21 / gr 570 ≤ ∑ b ∈ range 5, piece (79 + 1) b ‖x - R b‖ ‖x - R b‖
   have t:∑b∈range 5,(-0.1)*ph b ‖x-R b‖≤∑b∈range 5,piece 0 b ‖x-R b‖ ‖x-R b‖:=sum_le_sum fun b m=>by
    --> b : ℕ;  m : b ∈ range 5  ⊢ -0.1 * ph b ‖x - R b‖ ≤ piece 0 b ‖x - R b‖ ‖x - R b‖
    have B:=mem_range.1 m
    --> B : b < 5
    have z:c b 5*exp (-ex b 5*‖x-R b‖)≤ph b ‖x-R b‖:=single_le_sum (f:=fun k=>c b k*exp (-ex b k*‖x-R b‖)) (fun k m=>(mul_pos (cp b B k (mem_range.1 m)).1 (exp_pos _)).le) (by simp)
    simp [(tl.2 b B).1] at z
    --> z : c b 5 ≤ ph b ‖x - R b‖
    rw [piece,if_pos rfl]
    --> ⊢ -0.1 * ph b ‖x - R b‖ ≤ t1 b ‖x - R b‖ / ‖x - R b‖ - t2 b ‖x - R b‖
    linarith [(tl.2 b B).2,(mon H B (h.trans (N b B))).2.2,div_nonneg (poss H B ‖x-R b‖).2.1 (p b).le]
   rw [←mul_sum] at t
   --> t : -0.1 * ∑ i ∈ range 5, ph i ‖x - R i‖ ≤ ∑ b ∈ range 5, piece 0 b ‖x - R b‖ ‖x - R b‖
   nlinarith only [t,u,tl.1,pp]
 --> h : ‖x - R a‖ ≤ gr 570
 obtain ⟨i,i1,l,h⟩:=cover gr 569 (g0.1.trans_le (p a).le) h
 --> i : ℕ;  i1 : i < 569 + 1;  l : gr i ≤ ‖x - R a‖;  h : ‖x - R a‖ ≤ gr (i + 1)
 have z:=g0.2 i (by omega)
 --> z : gr i ≥ 0
 obtain ⟨u,u1,v,v1,uv,G⟩:=geo x a i (p a) z l h
 --> u : ℕ;  u1 : u < pn i;  v : ℕ;  v1 : v < pn i
 --> uv : max (|uc i u| - 1 / ↑(pn i)) 0 ^ 2 + max (|uc i v| - 1 / ↑(pn i)) 0 ^ 2 ≤ 1
 --> G : ∀ (b : ℕ), ‖x - R a‖ ≤ ‖x - R b‖ → lo a i u v b ≤ ‖x - R b‖ ∧ ‖x - R b‖ ≤ hi a i u v b
 replace G:=fun b=>G _ (N _ (otl a b))
 --> G : ∀ (b : ℕ), lo a i u v (ot a b) ≤ ‖x - R (ot a b)‖ ∧ ‖x - R (ot a b)‖ ≤ hi a i u v (ot a b)
 have Hh b:=(l.trans (N _ (otl a b))).trans (G b).2
 --> Hh : ∀ (b : ℕ), gr i ≤ hi a i u v (ot a b)
 have ck:=ck i i1 a a5 u u1 v v1
 try rw [or_assoc] at ck
 obtain ⟨J,V⟩:=(ck.resolve_left (by linarith only [uv])).resolve_left (not_lt.2 (le_min (le_min (Hh _) (Hh _)) (le_min (Hh _) (Hh _))))
 --> J : ∀ b < 4, 0 < jl a i u v b ∧ jl a i u v b + jn a i u v b ≤ 660 ∧ gr (jl a i u v b) ≤ lo a i u v (ot a b) ∧ hi a i u v (ot a b) ≤ gr (jl a i u v b + jn a i u v b)
 --> V : 0 ≤ m3 a i (∑ b ∈ range 4, m2 0 (ot a b) (jl a i u v b) (jn a i u v b)) (∑ b ∈ range 4, m2 (si a i + 1) (ot a b) (jl a i u v b) (jn a i u v b)) (∑ b ∈ range 4, P (ot a b) (jl a i u v b + jn a i u v b)) (∑ b ∈ range 4, P (ot a b) (jl a i u v b)) (ns i)
 replace J:=fun b (m:b∈range 4)=>J b (mem_range.1 m)
 --> J : ∀ b ∈ range 4, …
 have L b m:=(J b m).2.2.1.trans (G b).1
 --> L : ∀ b ∈ range 4, gr (jl a i u v b) ≤ ‖x - R (ot a b)‖
 have U b m:=(G b).2.trans (J b m).2.2.2
 --> U : ∀ b ∈ range 4, ‖x - R (ot a b)‖ ≤ gr (jl a i u v b + jn a i u v b)
 have W s:=sum_le_sum fun b m=>rng H s (otl a b) (show 0<jn a i u v b from Nat.succ_pos _) (J b m).1 (J b m).2.1 (L b m) (U b m)
 --> W : ∀ (s : ℕ), ∑ i_1 ∈ range 4, m2 s (ot a i_1) (jl a i u v i_1) (jn a i u v i_1) ≤ ∑ i ∈ range 4, piece s (ot a i) ‖x - R (ot a i)‖ ‖x - R (ot a i)‖
 obtain ⟨k,k1,_,l,h⟩:∃k< ns i,gr i≤ sub i k (ns i)∧sub i k (ns i)≤‖x-R a‖∧‖x-R a‖≤ sub i (k+1) (ns i):=cs _ l h
 have M t W l h:=mnl (m3 a i t W l h) (fun k=>Numerics.val a i k t W l h) (fun k=>by rw [m3];simp) k1
 --> M : ∀ (t W l h : ℝ), m3 a i t W l h (ns i) ≤ Numerics.val a i k t W l h
 replace V:=V.trans (M _ _ _ _)
 --> V : 0 ≤ Numerics.val a i k … … … …
 use si a i
 --> ⊢ 0 ≤ … + (∑ b ∈ range 5, piece (si a i + 1) b ‖x - R b‖ ‖x - R b‖ - F (2 * sv (si a i)) 0 / 2 - en) * ∑ b ∈ range 5, ph b ‖x - R b‖
 simp only [spl a5] at pp ⊢
 --> pp : 0 < ph a ‖x - R a‖ + ∑ b ∈ range 4, ph (ot a b) ‖x - R (ot a b)‖
 --> ⊢ 0 ≤ piece 0 a ‖x - R a‖ ‖x - R a‖ + ∑ b ∈ range 4, piece 0 (ot a b) ‖x - R (ot a b)‖ ‖x - R (ot a b)‖ + (piece (si a i + 1) a ‖x - R a‖ ‖x - R a‖ + ∑ b ∈ range 4, piece (si a i + 1) (ot a b) ‖x - R (ot a b)‖ ‖x - R (ot a b)‖ - F (2 * sv (si a i)) 0 / 2 - en) * (ph a ‖x - R a‖ + ∑ b ∈ range 4, ph (ot a b) ‖x - R (ot a b)‖)
 have pl:=add_le_add (mon H a5 h).1 (sum_le_sum fun b m=>(mon H (otl a b) (U b m)).1)
 --> pl : ph a (sub i (k + 1) (ns i)) + ∑ i_1 ∈ range 4, ph (ot a i_1) (gr (jl a i u v i_1 + jn a i u v i_1)) ≤ ph a ‖x - R a‖ + ∑ i ∈ range 4, ph (ot a i) ‖x - R (ot a i)‖
 have pu:=add_le_add (mon H a5 l).1 (sum_le_sum fun b m=>(mon H (otl a b) (L b m)).1)
 --> pu : ph a ‖x - R a‖ + ∑ i ∈ range 4, ph (ot a i) ‖x - R (ot a i)‖ ≤ ph a (sub i k (ns i)) + ∑ i_1 ∈ range 4, ph (ot a i_1) (gr (jl a i u v i_1))
 have d:=sub_le_sub_right (mm l h (p a).le (add_le_add (sub_le_sub_right (sub_le_sub_right (vm H (si a i) a5 (p a).le h) (F (2*sv (si a i)) 0/2)) en) (W (si a i+1)))) (Z a)
 have aa:=sub_le_sub (mon H a5 h).2.1 (mul_le_mul h (mon H a5 l).2.2 (poss H a5 _).2.2 ((p a).le.trans h))
 --> aa : t1 a (sub i (k + 1) (ns i)) - sub i (k + 1) (ns i) * t2 a (sub i k (ns i)) ≤ t1 a ‖x - R a‖ - ‖x - R a‖ * t2 a ‖x - R a‖
 refine nonneg_of_mul_nonneg_left ((V.trans (add_le_add (add_le_add aa (mm l h (p a).le (W 0))) (mm pl pu pp.le d))).trans_eq ?_) (p a)
 --> ⊢ t1 a ‖x - R a‖ - ‖x - R a‖ * t2 a ‖x - R a‖ + (∑ i ∈ range 4, piece 0 (ot a i) ‖x - R (ot a i)‖ ‖x - R (ot a i)‖) * ‖x - R a‖ + ((vh (si a i) a ‖x - R a‖ - F (2 * sv (si a i)) 0 / 2 - en + ∑ i_1 ∈ range 4, piece (si a i + 1) (ot a i_1) ‖x - R (ot a i_1)‖ ‖x - R (ot a i_1)‖) * ‖x - R a‖ - Z a) * (ph a ‖x - R a‖ + ∑ i ∈ range 4, ph (ot a i) ‖x - R (ot a i)‖) = (… + …) * ‖x - R a‖
 rw [piece.eq_1 0 a,piece.eq_1 _ a,if_pos rfl,if_neg (Nat.succ_ne_zero _),Nat.add_sub_cancel]
 --> ⊢ … = (t1 a ‖x - R a‖ / ‖x - R a‖ - t2 a ‖x - R a‖ + … + (vh (si a i) a ‖x - R a‖ - Z a / ‖x - R a‖ + … - F (2 * sv (si a i)) 0 / 2 - en) * …) * ‖x - R a‖
 have:=(p a).ne'
 --> this : ‖x - R a‖ ≠ 0
 field_simp;ring
end
def VV (x:Cf):=(∑i,((∑j∈Iio i,1/‖x i-x j‖)-∑b∈range 5,Z b*(1/‖x i-R b‖)))+nuc
lemma v1 (a:ℝ) : ![a,a,a,a,a,a,a,a,a,a,a,a,a,a,a,a,a,a,a,a]=fun _=>a := by ext i;/-> i : Fin (Nat.succ 0).succ.succ.succ.succ.succ.succ.succ.succ.succ.succ.succ.succ.succ.succ.succ.succ.succ.succ.succ  ⊢ ![a, a, a, a, a, a, a, a, a, a, a, a, a, a, a, a, a, a, a, a] i = a -/ fin_cases i <;> rfl
lemma v0 : ![0,0,0,0,0,0,0,0,0,0,0,0,0,0,0,0,0,0,0,0]=fun _=>(0:ℕ) := by ext i;/-> i : Fin (Nat.succ 0).succ.succ.succ.succ.succ.succ.succ.succ.succ.succ.succ.succ.succ.succ.succ.succ.succ.succ.succ  ⊢ ![0, 0, 0, 0, 0, 0, 0, 0, 0, 0, 0, 0, 0, 0, 0, 0, 0, 0, 0, 0] i = 0 -/ fin_cases i <;> rfl
lemma ene (f) : particles.energy f=En VV f := by
 have n:nuclei=[(Z 0,R 0),(Z 1,R 1),(Z 2,R 2),(Z 3,R 3),(Z 4,R 4)]:=by simp [nuclei,Z,R,X,Y]
 have m:nuclearRepulsion nuclei=nuc:=by simp [n,nuclearRepulsion,nuc,←Rd,sum_range_succ];ring
 refine integral_congr_ae (.of_forall fun x=>?_)
 --> x : Fin 20 → Space
 --> ⊢ (fun x => kinetic particles.mass f x + particles.potential x * f x ^ 2) x = (fun x => K f x + VV x * f x ^ 2) x
 simp only [particles,moving,v1,kinetic,K,D,dir,mul_one,m,VV]
 --> ⊢ ∑ x_1, ∑ x_2, (fderiv ℝ f x) (Pi.single x_1 (EuclideanSpace.single x_2 1)) ^ 2 / 2 + (∑ x_1, (∑ x_2 < x_1, -1 * -1 / ‖x x_1 - x x_2‖ + (List.map (fun n => -1 * n.1 / ‖x x_1 - n.2‖) nuclei).sum) + nuc) * f x ^ 2 = ∑ i, ∑ k, (fderiv ℝ f x) (Pi.single i (EuclideanSpace.single k 1)) ^ 2 / 2 + (∑ i, (∑ j < i, 1 / ‖x i - x j‖ - ∑ b ∈ range 5, Z b * (1 / ‖x i - R b‖)) + nuc) * f x ^ 2
 congr 3;refine sum_congr rfl fun i _=>?_
 --> i : Fin 20;  x✝ : i ∈ univ
 --> ⊢ ∑ x_1 < i, -1 * -1 / ‖x i - x x_1‖ + (List.map (fun n => -1 * n.1 / ‖x i - n.2‖) nuclei).sum = ∑ j < i, 1 / ‖x i - x j‖ - …
 simp [n,sum_range_succ];/-> ⊢ ∑ x_1 < i, ‖x i - x x_1‖⁻¹ + (-Z 0 / ‖x i - R 0‖ + (-Z 1 / ‖x i - R 1‖ + (-Z 2 / ‖x i - R 2‖ + (-Z 3 / ‖x i - R 3‖ + -Z 4 / ‖x i - R 4‖)))) = ∑ x_1 < i, ‖x i - x x_1‖⁻¹ - (Z 0 * ‖x i - R 0‖⁻¹ + Z 1 * ‖x i - R 1‖⁻¹ + Z 2 * ‖x i - R 2‖⁻¹ + Z 3 * ‖x i - R 3‖⁻¹ + Z 4 * ‖x i - R 4‖⁻¹) -/ ring
lemma tri (f:Fin 20→Fin 20→ℝ) (s:∀i j,f i j=f j i) : ∑i,∑j,f i j=2*(∑i,∑j∈Iio i,f i j)+∑i,f i i := …  -- left out, as it's much like another proof
lemma Vs (p:Pm) (x:Cf) : VV (x∘p)=VV x := by
 have t (x:Cf):=tri (fun i j=>1/‖x i-x j‖) fun i j=>by rw [norm_sub_rev]
 --> t : ∀ (x : Cf), ∑ i, ∑ j, 1 / ‖x i - x j‖ = 2 * ∑ i, ∑ j < i, 1 / ‖x i - x j‖ + ∑ i, 1 / ‖x i - x i‖
 have a:=t x
 --> a : ∑ i, ∑ j, 1 / ‖x i - x j‖ = 2 * ∑ i, ∑ j < i, 1 / ‖x i - x j‖ + ∑ i, 1 / ‖x i - x i‖
 have b:=t (x∘p)
 --> b : ∑ i, ∑ j, 1 / ‖(x ∘ ⇑p) i - (x ∘ ⇑p) j‖ = 2 * ∑ i, ∑ j < i, 1 / ‖(x ∘ ⇑p) i - (x ∘ ⇑p) j‖ + ∑ i, 1 / ‖(x ∘ ⇑p) i - (x ∘ ⇑p) i‖
 have c:∑i,∑j,1/‖x (p i)-x (p j)‖=∑i,∑j,1/‖x i-x j‖:=Fintype.sum_equiv p _ _ fun i=>Fintype.sum_equiv p _ _ fun _=>rfl
 have d:=Equiv.sum_comp p fun i=>∑b∈range 5,Z b*(1/‖x i-R b‖)
 --> d : ∑ i, ∑ b ∈ range 5, Z b * (1 / ‖x (p i) - R b‖) = ∑ i, ∑ b ∈ range 5, Z b * (1 / ‖x i - R b‖)
 simp only [VV,sum_sub_distrib,Function.comp,sub_self] at a b ⊢
 --> a : ∑ i, ∑ j, 1 / ‖x i - x j‖ = 2 * ∑ i, ∑ j < i, 1 / ‖x i - x j‖ + ∑ x, 1 / ‖0‖
 --> b : ∑ x_1, ∑ x_2, 1 / ‖x (p x_1) - x (p x_2)‖ = 2 * ∑ x_1, ∑ x_2 < x_1, 1 / ‖x (p x_1) - x (p x_2)‖ + ∑ x, 1 / ‖0‖
 --> ⊢ ∑ x_1, ∑ x_2 < x_1, 1 / ‖x (p x_1) - x (p x_2)‖ - ∑ x_1, ∑ x_2 ∈ range 5, Z x_2 * (1 / ‖x (p x_1) - R x_2‖) + nuc = ∑ x_1, ∑ j < x_1, 1 / ‖x x_1 - x j‖ - ∑ x_1, ∑ b ∈ range 5, Z b * (1 / ‖x x_1 - R b‖) + nuc
 linarith
lemma an (i) : ∀ᵐ x:Cf,∀b,0<‖x i-R b‖ := ae_all_iff.2 fun b=>(Measure.ae_eval_ne (fun _:Fin 20=>(volume:Measure Space)) i (R b)).mono fun _ h=>norm_sub_pos_iff.2 h
lemma ap : ∀ᵐ x:Cf,∀i j,i≠j→0<‖x i-x j‖ := …  -- left out, as it's much like another proof
def orb (a:ℕ) (d:ℝ):=∑k∈range 14,oc a k/√(nm a)*g (ow a k) d
def orb' (a:ℕ) (d:ℝ):=∑k∈range 14,oc a k/√(nm a)*g (ow a k) d*(-1/ow a k)
def rho (a) (x:Space):=orb a (‖x-R a‖^2)^2
@[fun_prop] lemma rhm (a:ℕ) : Measurable (rho a) := by unfold rho orb g;/-> ⊢ Measurable fun x => (∑ k ∈ range 14, oc a k / √(nm a) * (rexp (-‖x - R a‖ ^ 2 / ow a k) / √(π * ow a k) ^ 3)) ^ 2 -/ fun_prop
lemma rhn (a x) : 0≤rho a x := sq_nonneg _
def mu (a:ℕ):Measure Space:=volume.withDensity fun x=>.ofReal (rho a x)
instance (a:ℕ) : SigmaFinite (mu a) := by unfold mu;/-> ⊢ SigmaFinite (volume.withDensity fun x => ENNReal.ofReal (rho a x)) -/ infer_instance
def tr (x:Cf):=∏i:Fin 20,orb (site i) (‖x i-R (site i)‖^2)
lemma trs : Sm tr := contDiff_prod fun i _=>ContDiff.comp (g:=orb _) (by unfold orb g;fun_prop) (ContDiff.norm_sq ℝ (by fun_prop))
def kl (a) (x:Space):=2*‖x-R a‖^2*(orb' a (‖x-R a‖^2)/orb a (‖x-R a‖^2))^2
variable (H:Facts)
include H
section
variable {a:ℕ} (h:a<5)
include h
lemma op {k} (m:k∈range 14) : 0<oc a k∧0<ow a k := H.2.2.2.2.2.2.2.1 a h k (mem_range.1 m)
lemma np : 0<nm a := H.2.2.2.2.2.2.2.2.1 a h
lemma orp (d) : 0<orb a d := sum_pos (fun k m=>mul_pos (div_pos (op H h m).1 (sqrt_pos.2 (np H h))) (gp (op H h m).2 _)) (by simp)
lemma tp {k l} (m:k∈range 14) (n:l∈range 14) : 0<tw a k l := by have:=(op H h m).2;have:=(op H h n).2;unfold tw;/-> this✝ : 0 < ow a k;  this : 0 < ow a l  ⊢ 0 < ow a k * ow a l / (ow a k + ow a l) -/ positivity
lemma oo {k l} (m:k∈range 14) (n:l∈range 14) (x:Space) : oc a k/√(nm a)*g (ow a k) (‖x-R a‖^2)*(oc a l/√(nm a)*g (ow a l) (‖x-R a‖^2))=pw a k l/nm a*g (tw a k l) (‖x-R a‖^2) := by
 rw [mul_mul_mul_comm,gm (op H h m).2 (op H h n).2,div_mul_div_comm,mul_self_sqrt (np H h).le,g]
 --> ⊢ oc a k * oc a l / nm a * (rexp (-‖R a - R a‖ ^ 2 / (ow a k + ow a l)) / √(π * (ow a k + ow a l)) ^ 3 * g (ow a k * ow a l / (ow a k + ow a l)) (‖x - (R a + (ow a k / (ow a k + ow a l)) • (R a - R a))‖ ^ 2)) = …
 simp [pw,tw];/-> ⊢ oc a k * oc a l / nm a * ((√(π * (ow a k + ow a l)) ^ 3)⁻¹ * g … (‖x - R a‖ ^ 2)) = oc a k * oc a l / √(π * (ow a k + ow a l)) ^ 3 / nm a * g (ow a k * ow a l / (ow a k + ow a l)) (‖x - R a‖ ^ 2) -/ ring
lemma mex {f:Space→ℝ} {v:ℝ→ℝ} (I:∀t,0<t→HI volume (fun x=>g t (‖x-R a‖^2)*f x) (v t)) : HI (mu a) f (∑k∈range 14,∑l∈range 14,pw a k l/nm a*v (tw a k l)) := by
 refine (HI.den (rhm a) (rhn a)).2 ((HI.sum _ fun k m=>HI.sum _ fun l n=>(I _ (tp H h m n)).mul (pw a k l/nm a)).eq (fun x=>?_) rfl)
 --> x : Space
 --> ⊢ rho a x * f x = ∑ i ∈ range 14, ∑ i_1 ∈ range 14, pw a i i_1 / nm a * (g (tw a i i_1) (‖x - R a‖ ^ 2) * f x)
 rw [rho,sq,orb,sum_mul_sum];simp only [sum_mul]
 --> ⊢ ∑ x_1 ∈ range 14, ∑ i ∈ range 14, oc a x_1 / √(nm a) * g (ow a x_1) (‖x - R a‖ ^ 2) * (oc a i / √(nm a) * g (ow a i) (‖x - R a‖ ^ 2)) * f x = …
 exact sum_congr rfl fun k m=>sum_congr rfl fun l n=>by rw [oo H h m n,mul_assoc]
lemma mu1 : HI (mu a) (fun _=>1) 1 := (mex H h (f:=fun _=>1) (v:=fun _=>1) fun t p=>by simpa using g1 p (R a)).eq (fun _=>rfl) (by simp only [mul_one,←sum_div];/-> ⊢ 1 = (∑ i ∈ range 14, ∑ i_1 ∈ range 14, pw a i i_1) / nm a -/ exact (div_self (np H h).ne').symm)
lemma mup : IsProbabilityMeasure (mu a) := ⟨by simpa [Measure.real,ENNReal.toReal_eq_one_iff] using (mu1 H h).2⟩
lemma muc (B:Space) : HI (mu a) (fun x=>1/‖x-B‖) (∑k∈range 14,∑l∈range 14,pw a k l/nm a*F (tw a k l+0) (‖R a-B‖^2)) :=
 mex H h fun t p=>gF p le_rfl _ B ((Measure.ae_ne volume B).mono fun x n=>Ci (norm_sub_pos_iff.2 n))
lemma mue {b} (B:b<5) : HI ((mu a).prod (mu b)) (fun z=>1/‖z.1-z.2‖) (ee a b) := by
 have I:=HI.sum _ fun k m=>HI.sum _ fun l n=>(mex H h fun t p=>gF p (tp H B (k:=k) (l:=l) m n).le _ (R b) (.of_forall fun x=>Fi (tp H B m n) _)).mul (pw b k l/nm b)
 --> I : HI (mu a) (fun x => ∑ i ∈ range 14, ∑ i_1 ∈ range 14, pw b i i_1 / nm b * F (tw b i i_1) (‖x - R b‖ ^ 2)) (∑ i ∈ range 14, ∑ i_1 ∈ range 14, pw b i i_1 / nm b * ∑ k ∈ range 14, ∑ l ∈ range 14, pw a k l / nm a * F (tw a k l + tw b i i_1) (‖R a - R b‖ ^ 2))
 simp only [Rd] at I
 --> I : HI (mu a) … (∑ x ∈ range 14, ∑ x_1 ∈ range 14, pw b x x_1 / nm b * ∑ x_2 ∈ range 14, ∑ x_3 ∈ range 14, pw a x_2 x_3 / nm a * F (tw a x_2 x_3 + tw b x x_1) (dd a b))
 refine I.prod (by fun_prop) (.of_forall fun x=>⟨fun _=>by positivity,?_⟩)
 --> x : Space
 --> ⊢ HI (mu b) (fun y => 1 / ‖(x, y).1 - (x, y).2‖) (∑ i ∈ range 14, ∑ i_1 ∈ range 14, pw b i i_1 / nm b * F (tw b i i_1) (‖x - R b‖ ^ 2))
 simpa only [add_zero,norm_sub_rev x] using muc H B x
lemma muk : HI (mu a) (kl a) (ke a) := by
 refine (HI.den (rhm a) (rhn a)).2 ((HI.sum _ fun k m=>HI.sum _ fun l n=>(g2 (tp H h (k:=k) (l:=l) m n) (R a)).mul (pw a k l/nm a*2/ow a k/ow a l)).eq (fun x=>?_) ?_)
 --> x : Space
 --> ⊢ rho a x * kl a x = ∑ i ∈ range 14, ∑ i_1 ∈ range 14, pw a i i_1 / nm a * 2 / ow a i / ow a i_1 * (‖x - R a‖ ^ 2 * g (tw a i i_1) (‖x - R a‖ ^ 2))
 · trans 2*‖x-R a‖^2*(orb' a (‖x-R a‖^2)*orb' a (‖x-R a‖^2))
   --> ⊢ rho a x * kl a x = 2 * ‖x - R a‖ ^ 2 * (orb' a (‖x - R a‖ ^ 2) * orb' a (‖x - R a‖ ^ 2))
   · have:=orp H h (‖x-R a‖^2);unfold rho kl;/-> this : 0 < orb a (‖x - R a‖ ^ 2)  ⊢ orb a (‖x - R a‖ ^ 2) ^ 2 * (2 * ‖x - R a‖ ^ 2 * (orb' a (‖x - R a‖ ^ 2) / orb a (‖x - R a‖ ^ 2)) ^ 2) = … -/ field_simp
   --> ⊢ 2 * ‖x - R a‖ ^ 2 * (orb' a (‖x - R a‖ ^ 2) * orb' a (‖x - R a‖ ^ 2)) = …
   rw [orb',sum_mul_sum];simp only [mul_sum]
   --> ⊢ ∑ x_1 ∈ range 14, ∑ i ∈ range 14, 2 * ‖x - R a‖ ^ 2 * (oc a x_1 / √(nm a) * g (ow a x_1) (‖x - R a‖ ^ 2) * (-1 / ow a x_1) * (oc a i / √(nm a) * g (ow a i) (‖x - R a‖ ^ 2) * (-1 / ow a i))) = …
   exact sum_congr rfl fun k m=>sum_congr rfl fun l n=>by linear_combination (2*‖x-R a‖^2/ow a k/ow a l)*oo H h m n x
 --> ⊢ ke a = ∑ i ∈ range 14, ∑ i_1 ∈ range 14, pw a i i_1 / nm a * 2 / ow a i / ow a i_1 * (3 / 2 * tw a i i_1)
 · exact sum_congr rfl fun k m=>sum_congr rfl fun l n=>by have:=(op H h m).2;have:=(op H h n).2;unfold tw;/-> k : ℕ;  m : k ∈ range 14;  l : ℕ;  n : l ∈ range 14;  this✝ : 0 < ow a k;  this : 0 < ow a l  ⊢ pw a k l / nm a * (3 / (ow a k + ow a l)) = pw a k l / nm a * 2 / ow a k / ow a l * (3 / 2 * (ow a k * ow a l / (ow a k + ow a l))) -/ field_simp
end
lemma s5 (i:Fin 20) : site i<5 := H.2.2.2.2.2.2.2.2.2.1 i i.2
lemma tri' {f:Cf→ℝ} {v} (I:HI (.pi fun i:Fin 20=>mu (site i)) f v) : HI volume (fun x=>f x*tr x^2) v := by
 have J (i:Fin 20):Integrable (rho (site i)):=by simpa using ((HI.den (rhm _) (rhn _)).1 (mu1 H (s5 H i))).1
 have n (x:Cf):0≤∏i:Fin 20,rho (site i) (x i):=prod_nonneg fun _ _=>rhn _ _
 have e:(Measure.pi fun i:Fin 20=>mu (site i))=volume.withDensity fun x:Cf=>.ofReal (∏i:Fin 20,rho (site i) (x i)):=Measure.pi_eq fun s m=>by
  --> s : Fin 20 → Set Space;  m : ∀ (i : Fin 20), MeasurableSet (s i)
  --> ⊢ (volume.withDensity fun x => ENNReal.ofReal (∏ i, rho (site ↑i) (x i))) (Set.univ.pi s) = ∏ i, (mu (site ↑i)) (s i)
  rw [withDensity_apply _ (.univ_pi m),volume_pi,Measure.restrict_pi_pi,←ofReal_integral_eq_lintegral_ofReal (Integrable.fintype_prod fun i=>(J i).restrict) (.of_forall n),integral_fintype_prod_eq_prod,ENNReal.ofReal_prod_of_nonneg fun i _=>integral_nonneg (rhn _)]
  --> ⊢ ∏ i, ENNReal.ofReal (∫ (x : Space) in s i, rho (site ↑i) x ∂volume) = ∏ i, (mu (site ↑i)) (s i)
  exact prod_congr rfl fun i _=>by rw [mu,withDensity_apply _ (m i),ofReal_integral_eq_lintegral_ofReal (J i).restrict (.of_forall (rhn _))]
 rw [e] at I
 --> I : HI (volume.withDensity fun x => ENNReal.ofReal (∏ i, rho (site ↑i) (x i))) f v
 exact ((HI.den (by fun_prop) n).1 I).eq (fun x=>by rw [mul_comm,tr,←Finset.prod_pow];rfl) rfl
lemma ev (i:Fin 20) {f v} (I:HI (mu (site i)) f v) : HI (.pi fun i:Fin 20=>mu (site i)) (fun x=>f (x i)) v := by
 have:=fun i=>mup H (s5 H i)
 --> this : ∀ (i : Fin 20), IsProbabilityMeasure (mu (site ↑i))
 exact I.comp (measurePreserving_eval (fun i:Fin 20=>mu (site i)) i)
lemma trV : HI volume (fun x=>VV x*tr x^2) ((∑i∈range 20,((∑j∈range i,ee (site i) (site j))-∑b∈range 5,Z b*pe (site i) b 0))+nuc) := by
 have:=fun i=>mup H (s5 H i)
 --> this : ∀ (i : Fin 20), IsProbabilityMeasure (mu (site ↑i))
 rw [sum_range]
 --> ⊢ HI volume (fun x => VV x * tr x ^ 2) (∑ i, (∑ j ∈ range ↑i, ee (site ↑i) (site j) - ∑ b ∈ range 5, Z b * pe (site ↑i) b 0) + nuc)
 refine tri' H (.add (.sum _ fun i _=>.sub ?_ (.sum _ fun b _=>(ev H i (muc H (s5 H i) (R b))).eq (fun _=>rfl) (by simp only [Rd,pe]) |>.mul _)) ⟨integrable_const _,by simp⟩)
 --> i : Fin 20;  x✝ : i ∈ univ
 --> ⊢ HI (Measure.pi fun i => mu (site ↑i)) (fun x => ∑ j < i, 1 / ‖x i - x j‖) (∑ j ∈ range ↑i, ee (site ↑i) (site j))
 rw [←Nat.Iio_eq_range,←Fin.map_valEmbedding_Iio,sum_map]
 --> ⊢ HI (Measure.pi fun i => mu (site ↑i)) (fun x => ∑ j < i, 1 / ‖x i - x j‖) (∑ x < i, ee (site ↑i) (site (Fin.valEmbedding x)))
 refine .sum _ fun j m=>(mue H (s5 H i) (s5 H j)).comp (p:=fun x:Cf=>(x i,x j)) ⟨by fun_prop,?_⟩
 --> j : Fin 20;  m : j ∈ Iio i
 --> ⊢ Measure.map (fun x => (x i, x j)) (Measure.pi fun i => mu (site ↑i)) = (mu (site ↑i)).prod (mu (site ↑j))
 have e:=measurePreserving_eval fun i:Fin 20=>mu (site i)
 --> e : ∀ (i : Fin 20), MeasurePreserving (Function.eval i) (Measure.pi fun i => mu (site ↑i)) (mu (site ↑i))
 exact (((ProbabilityTheory.iIndepFun_pi (μ:=fun i:Fin 20=>mu (site i)) (X:=fun _=>id) fun _=>aemeasurable_id).indepFun (mem_Iio.1 m).ne').map_prod_eq_prod_map_map (e i).aemeasurable (e j).aemeasurable).trans (congrArg₂ _ (e i).map_eq (e j).map_eq)
lemma trK : HI volume (K tr) (∑i∈range 20,ke (site i)) := by
 refine (tri' H (.sum univ fun i _=>ev H i (muk H (s5 H i)))).eq (fun x=>?_) (sum_range _)
 --> x : Cf  ⊢ K tr x = (∑ i, kl (site ↑i) (x i)) * tr x ^ 2
 rw [sum_mul];refine sum_congr rfl fun i _=>?_
 --> i : Fin 20;  x✝ : i ∈ univ  ⊢ ∑ k, D tr (dir i k) x ^ 2 / 2 = kl (site ↑i) (x i) * tr x ^ 2
 let p:=∏j∈univ.erase i,orb (site j) (‖x j-R (site j)‖^2)
 have e k (t:ℝ):tr (x+t•dir i k)=orb (site i) (‖(x+t•dir i k) i-R (site i)‖^2)*p:=by
  rw [tr,←mul_prod_erase _ _ (mem_univ i)]
  --> ⊢ … * ∏ x_1 ∈ univ.erase i, orb (site ↑x_1) (‖(x + t • dir i k) x_1 - R (site ↑x_1)‖ ^ 2) = orb (site ↑i) (‖(x + t • dir i k) i - R (site ↑i)‖ ^ 2) * p
  exact congrArg _ (prod_congr rfl fun j m=>by simp [dir,ne_of_mem_erase m])
 have o a d:HasDerivAt (orb a) (orb' a d) d:=HasDerivAt.fun_sum fun k _=>((((hasDerivAt_neg d).div_const _).exp.div_const _).const_mul _).congr_deriv (by unfold g;/-> a : ℕ;  d : ℝ;  k : ℕ;  x✝ : k ∈ range 14  ⊢ oc a k / √(nm a) * (rexp (-d / ow a k) * (-1 / ow a k) / √(π * ow a k) ^ 3) = oc a k / √(nm a) * (rexp (-d / ow a k) / √(π * ow a k) ^ 3) * (-1 / ow a k) -/ ring)
 have d k:=(Dl trs (dir i k) x).unique ((((o (site i) _).comp 0 (dn x i k (R (site i)))).mul_const p).congr_of_eventuallyEq (.of_forall (e k)))
 --> d : ∀ (k : Fin 3), D tr (dir i k) x = orb' (site ↑i) (‖(x + 0 • dir i k) i - R (site ↑i)‖ ^ 2) * (2 * (x i - R (site ↑i)).ofLp k) * p
 have z:=e 0 0
 --> z : tr (x + 0 • dir i 0) = orb (site ↑i) (‖(x + 0 • dir i 0) i - R (site ↑i)‖ ^ 2) * p
 simp only [zero_smul,add_zero] at z d
 --> z : tr x = orb (site ↑i) (‖x i - R (site ↑i)‖ ^ 2) * p
 --> d : ∀ (k : Fin 3), D tr (dir i k) x = orb' (site ↑i) (‖x i - R (site ↑i)‖ ^ 2) * (2 * (x i - R (site ↑i)).ofLp k) * p
 have:=orp H (s5 H i) (‖x i-R (site i)‖^2)
 --> this : 0 < orb (site ↑i) (‖x i - R (site ↑i)‖ ^ 2)
 simp only [d,z,kl,Fin.sum_univ_three]
 field_simp
 --> ⊢ orb' (site ↑i) (‖x i - R (site ↑i)‖ ^ 2) ^ 2 * p ^ 2 * ((x i - R (site ↑i)).ofLp 0 ^ 2 + (x i - R (site ↑i)).ofLp 1 ^ 2 + (x i - R (site ↑i)).ofLp 2 ^ 2) = ‖x i - R (site ↑i)‖ ^ 2 * orb' (site ↑i) (‖x i - R (site ↑i)‖ ^ 2) ^ 2 * p ^ 2
 rw [n2];/-> ⊢ orb' (site ↑i) … ^ 2 * p ^ 2 * ((x i - R (site ↑i)).ofLp 0 ^ 2 + (x i - R (site ↑i)).ofLp 1 ^ 2 + (x i - R (site ↑i)).ofLp 2 ^ 2) = ((x i - R (site ↑i)).ofLp 0 ^ 2 + (x i - R (site ↑i)).ofLp 1 ^ 2 + (x i - R (site ↑i)).ofLp 2 ^ 2) * orb' (site ↑i) ((x i - R (site ↑i)).ofLp 0 ^ 2 + (x i - R (site ↑i)).ofLp 1 ^ 2 + (x i - R (site ↑i)).ofLp 2 ^ 2) ^ 2 * p ^ 2 -/ try ring
lemma loc {f:Cf→ℝ} (I:Integrable fun x=>f x*tr x^2) : LocallyIntegrable f := by
 have n x:tr x^2≠0:=(pow_pos (prod_pos fun i _=>orp H (s5 H i) _) 2).ne'
 refine locallyIntegrable_iff.2 fun s k=>?_
 --> s : Set Cf;  k : IsCompact s  ⊢ IntegrableOn f s volume
 exact (I.integrableOn.mul_continuousOn ((trs.continuous.pow 2).inv₀ n).continuousOn k).congr (.of_forall fun x=>mul_inv_cancel_right₀ (n x) _)
def QQ (x:Space):=Q (range 5×ˢrange 6) (fun j=>c j.1 j.2) (fun j=>ex j.1 j.2) fun j=>‖x-R j.1‖
lemma ons (x:Cf) (p:∀i b,0<‖x i-R b‖) (n:∀i j,i≠j→0<‖x i-x j‖) : -190.7891≤(∑i,QQ (x i))+VV x := by
 choose s hs using fun i=>point H (x i) (p i)
 --> s : Fin 20 → ℕ
 --> hs : ∀ (i : Fin 20), 0 ≤ ∑ b ∈ range 5, piece 0 b ‖x i - R b‖ ‖x i - R b‖ + (∑ b ∈ range 5, piece (s i + 1) b ‖x i - R b‖ ‖x i - R b‖ - F (2 * sv (s i)) 0 / 2 - en) * ∑ b ∈ range 5, ph b ‖x i - R b‖
 have e (x:Space):QQ x=(∑b∈range 5,piece 0 b ‖x-R b‖ ‖x-R b‖)/∑b∈range 5,ph b ‖x-R b‖:=by
  simp only [QQ,Q,sum_product,ph];refine congrArg (·/_) ?_
  --> ⊢ ∑ x_1 ∈ range 5, ∑ x_2 ∈ range 6, c x_1 x_2 * rexp (-ex x_1 x_2 * ‖x - R x_1‖) * (ex x_1 x_2 / ‖x - R x_1‖ - ex x_1 x_2 ^ 2 / 2) = ∑ b ∈ range 5, piece 0 b ‖x - R b‖ ‖x - R b‖
  simp only [piece,if_true,t1,t2,sum_div,←sum_sub_distrib]
  --> ⊢ … = ∑ b ∈ range 5, ∑ x_1 ∈ range 6, (c b x_1 * ex b x_1 * rexp (-ex b x_1 * ‖x - R b‖) / ‖x - R b‖ - c b x_1 * ex b x_1 ^ 2 / 2 * rexp (-ex b x_1 * ‖x - R b‖))
  exact sum_congr rfl fun _ _=>sum_congr rfl fun _ _=>by ring
 have a i:en≤QQ (x i)+(∑b∈range 5,vh (s i) b ‖x i-R b‖)-(∑b∈range 5,Z b/‖x i-R b‖)-F (2*sv (s i)) 0/2:=by
  have p:=php H fun b=>‖x i-R b‖
  --> p : 0 < ∑ b ∈ range 5, ph b ‖x i - R b‖
  have h:=hs i
  --> h : 0 ≤ ∑ b ∈ range 5, piece 0 b ‖x i - R b‖ ‖x i - R b‖ + (∑ b ∈ range 5, piece (s i + 1) b ‖x i - R b‖ ‖x i - R b‖ - F (2 * sv (s i)) 0 / 2 - en) * ∑ b ∈ range 5, ph b ‖x i - R b‖
  rw [←(eq_div_iff p.ne').1 (e (x i)),←add_mul] at h
  --> h : 0 ≤ (QQ (x i) + …) * ∑ b ∈ range 5, ph b ‖x i - R b‖
  have:=nonneg_of_mul_nonneg_left h p
  --> this : 0 ≤ QQ (x i) + (∑ b ∈ range 5, piece (s i + 1) b ‖x i - R b‖ ‖x i - R b‖ - F (2 * sv (s i)) 0 / 2 - en)
  simp [piece] at this;/-> this : 0 ≤ QQ (x i) + (∑ x_1 ∈ range 5, vh (s i) x_1 ‖x i - R x_1‖ - ∑ x_1 ∈ range 5, Z x_1 / ‖x i - R x_1‖ - F (2 * sv (s i)) 0 / 2 - en) -/ linarith
 have A:=sum_le_sum fun i (_:i∈univ)=>a i
 --> A : ∑ i, en ≤ ∑ i, (QQ (x i) + ∑ b ∈ range 5, vh (s i) b ‖x i - R b‖ - ∑ b ∈ range 5, Z b / ‖x i - R b‖ - F (2 * sv (s i)) 0 / 2)
 have B:=Fpsd ((univ:Finset (Fin 20)).disjSum (range 5×ˢrange 10)) (Sum.elim (fun _=>1) fun j=> -q j.1 j.2) (Sum.elim (fun i=>sv (s i)) fun j=>w j.1 j.2) (Sum.elim x fun j=>R j.1) (by
  --> ⊢ ∀ i ∈ univ.disjSum (range 5 ×ˢ range 10), 0 < Sum.elim (fun i => sv (s i)) (fun j => w j.1 j.2) i
  rintro (i|j) m
  --> i : Fin 20;  m : Sum.inl i ∈ univ.disjSum (range 5 ×ˢ range 10)
  --> ⊢ 0 < Sum.elim (fun i => sv (s i)) (fun j => w j.1 j.2) (Sum.inl i)
  · exact exp_pos _
  --> j : ℕ × ℕ;  m : Sum.inr j ∈ univ.disjSum (range 5 ×ˢ range 10)
  --> ⊢ 0 < Sum.elim (fun i => sv (s i)) (fun j => w j.1 j.2) (Sum.inr j)
  · simp at m;/-> m : j.1 < 5 ∧ j.2 < 10 -/ exact (H.1 _ m.1 _ m.2).2)
 --> B : 0 ≤ ∑ i ∈ univ.disjSum (range 5 ×ˢ range 10), ∑ j ∈ univ.disjSum (range 5 ×ˢ range 10), Sum.elim (fun x => 1) (fun j => -q j.1 j.2) i * Sum.elim (fun x => 1) (fun j => -q j.1 j.2) j * F (Sum.elim (fun i => sv (s i)) (fun j => w j.1 j.2) i + Sum.elim (fun i => sv (s i)) (fun j => w j.1 j.2) j) (‖Sum.elim x (fun j => R j.1) i - Sum.elim x (fun j => R j.1) j‖ ^ 2)
 simp only [sum_disjSum,Sum.elim_inl,Sum.elim_inr,sum_add_distrib] at B
 rw [sum_comm (s:=range 5×ˢrange 10) (t:=univ)] at B
 simp only [Rd] at B
 simp only [sum_product,one_mul,mul_one,neg_mul,mul_neg,neg_neg,sum_neg_distrib,add_comm (w _ _) (sv _),norm_sub_rev (R _) (x _)] at B
 --> B : 0 ≤ ∑ x_1, ∑ x_2, F (sv (s x_1) + sv (s x_2)) (‖x x_1 - x x_2‖ ^ 2) + -∑ x_1, ∑ x_2 ∈ range 5, ∑ x_3 ∈ range 10, q x_2 x_3 * F (sv (s x_1) + w x_2 x_3) (‖x x_1 - R x_2‖ ^ 2) + (-∑ x_1, ∑ x_2 ∈ range 5, ∑ x_3 ∈ range 10, q x_2 x_3 * F (sv (s x_1) + w x_2 x_3) (‖x x_1 - R x_2‖ ^ 2) + ∑ x ∈ range 5, ∑ x_1 ∈ range 10, ∑ x_2 ∈ range 5, ∑ x_3 ∈ range 10, q x x_1 * q x_2 x_3 * F (w x x_1 + w x_2 x_3) (dd x x_2))
 rw [tri _ fun i j=>by rw [add_comm,norm_sub_rev]] at B
 --> B : 0 ≤ 2 * ∑ i, ∑ j < i, F (sv (s i) + sv (s j)) (‖x i - x j‖ ^ 2) + ∑ i, F (sv (s i) + sv (s i)) (‖x i - x i‖ ^ 2) + … + …
 have C:=sum_le_sum fun i (_:i∈univ)=>sum_le_sum fun j (m:j∈Iio i)=>Fle (s:=sv (s i)+sv (s j)) (add_pos (exp_pos _) (exp_pos _)) (n i j (mem_Iio.1 m).ne')
 --> C : ∑ i, ∑ i_1 < i, F (sv (s i) + sv (s i_1)) (‖x i - x i_1‖ ^ 2) ≤ ∑ i, ∑ i_1 < i, 1 / ‖x i - x i_1‖
 simp only [sub_self,norm_zero,zero_pow two_ne_zero,←two_mul] at B
 --> B : 0 ≤ … + ∑ x, F (2 * sv (s x)) 0 + … + …
 simp only [VV,mul_one_div,sum_sub_distrib,sum_add_distrib,←sum_div,vh,sum_const,card_univ,Fintype.card_fin,nsmul_eq_mul,Nat.cast_ofNat] at A ⊢
 --> A : 20 * en ≤ ∑ x_1, QQ (x x_1) + ∑ x_1, ∑ b ∈ range 5, ∑ k ∈ range 10, q b k * F (sv (s x_1) + w b k) (‖x x_1 - R b‖ ^ 2) - ∑ x_1, ∑ b ∈ range 5, Z b / ‖x x_1 - R b‖ - (∑ i, F (2 * sv (s i)) 0) / 2
 --> ⊢ -190.7891 ≤ ∑ i, QQ (x i) + (∑ x_1, ∑ j < x_1, 1 / ‖x x_1 - x j‖ - ∑ x_1, ∑ x_2 ∈ range 5, Z x_2 / ‖x x_1 - R x_2‖ + nuc)
 linarith only [A,B,C,H.2.2.2.2.2.2.2.2.2.2.1]
lemma low (f) (s:particles.IsState f) : -190.7891≤particles.energy f := by
 obtain ⟨h,k,_,n⟩:=s
 --> h : ContDiff ℝ (↑⊤) f;  k : HasCompactSupport f;  left✝ : particles.Allowed f
 --> n : ∫ (x : Fin 20 → Space), f x ^ 2 = 1
 have o i:=one (range 5×ˢrange 6) (by simp) (fun j=>c j.1 j.2) (fun j=>ex j.1 j.2) (fun j=>R j.1) (fun j m=>by simp at m;exact H.2.1 _ m.1 _ m.2) h k i (fun j=>loc H (tri' H (ev H i (muc H (s5 H i) _))).1) ((an i).mono fun x h j=>h _)
 --> o : ∀ (i : Fin 20), Integrable (fun x => (Q (range 5 ×ˢ range 6) (fun j => c j.1 j.2) (fun j => ex j.1 j.2) fun j => ‖x i - R j.1‖) * f x ^ 2) volume ∧ ∫ (x : Cf), (Q (range 5 ×ˢ range 6) (fun j => c j.1 j.2) (fun j => ex j.1 j.2) fun j => ‖x i - R j.1‖) * f x ^ 2 ≤ ∫ (x : Cf), ∑ k, D f (dir i k) x ^ 2 / 2
 have v:=li (loc H (trV H).1) h k
 --> v : Integrable (fun x => VV x * f x ^ 2) volume
 have a:=((HI.of n one_pos).mul (-190.7891)).le ((HI.sum univ fun i _=>HI.i (o i).1).add (.i v)) (by
  --> ⊢ ∀ᵐ (x : Fin 20 → Space), -190.7891 * f x ^ 2 ≤ ∑ i, (Q (range 5 ×ˢ range 6) (fun j => c j.1 j.2) (fun j => ex j.1 j.2) fun j => ‖x i - R j.1‖) * f x ^ 2 + VV x * f x ^ 2
  filter_upwards [ae_all_iff.2 an,ap] with x a b
  --> x : Fin 20 → Space;  a : ∀ (i : Fin 20) (b : ℕ), 0 < ‖x i - R b‖
  --> b : ∀ (i j : Fin 20), i ≠ j → 0 < ‖x i - x j‖
  rw [←sum_mul,←add_mul];/-> ⊢ -190.7891 * f x ^ 2 ≤ ((∑ i, Q (range 5 ×ˢ range 6) (fun j => c j.1 j.2) (fun j => ex j.1 j.2) fun j => ‖x i - R j.1‖) + VV x) * f x ^ 2 -/ exact mul_le_mul_of_nonneg_right (ons H x a b) (sq_nonneg _))
 --> a : -190.7891 * 1 ≤ (∑ i, ∫ (x : Cf), (Q (range 5 ×ˢ range 6) (fun j => c j.1 j.2) (fun j => ex j.1 j.2) fun j => ‖x i - R j.1‖) * f x ^ 2) + ∫ (x : Cf), VV x * f x ^ 2
 rw [ene,En,integral_add (Ki h k) v];unfold K
 --> ⊢ -190.7891 ≤ (∫ (a : Cf), ∑ i, ∑ k, D f (dir i k) a ^ 2 / 2) + ∫ (a : Cf), VV a * f a ^ 2
 rw [integral_finset_sum _ fun i _=>Kii h k i]
 --> ⊢ -190.7891 ≤ (∑ i, ∫ (a : Cf), ∑ k, D f (dir i k) a ^ 2 / 2) + ∫ (a : Cf), VV a * f a ^ 2
 linarith [sum_le_sum fun i (_:i∈univ)=>(o i).2]
lemma upp (E:ℝ) (L:∀f,particles.IsState f→E≤particles.energy f) : E< -154.794 := by
 have v:=loc H (trV H).1
 --> v : LocallyIntegrable VV volume
 have l:LocallyIntegrable fun x=>VV x-E:=v.sub (locallyIntegrable_const E)
 have n:=tri' H (ev H 0 (mu1 H (s5 H 0)))
 --> n : HI volume (fun x => 1 * tr x ^ 2) 1
 simp only [one_mul] at n
 --> n : HI volume (fun x => tr x ^ 2) 1
 have w:=(trV H).sub (n.mul E)
 --> w : HI volume (fun x => VV x * tr x ^ 2 - E * tr x ^ 2) (∑ i ∈ range 20, (∑ j ∈ range i, ee (site i) (site j) - ∑ b ∈ range 5, Z b * pe (site i) b 0) + nuc - E * 1)
 simp only [←sub_mul] at w
 --> w : HI volume (fun x => (VV x - E) * tr x ^ 2) …
 have:=cutoff l (symmz l (fun p x=>by rw [Vs]) fun u h k s=>?_) trs n.1 (trK H).1 w.1
 --> this : 0 ≤ En (fun x => VV x - E) tr
 · rw [En,((trK H).add w).2] at this
   --> this : 0 ≤ ∑ i ∈ range 20, ke (site i) + (∑ i ∈ range 20, (∑ j ∈ range i, ee (site i) (site j) - ∑ b ∈ range 5, Z b * pe (site i) b 0) + nuc - E * 1)
   linarith [H.2.2.2.2.2.2.2.2.2.2.2.1]
 --> u : Cf → ℝ;  h : Sm u;  k : HasCompactSupport u;  s : ∀ (p : Pm) (x : Cf), u (x ∘ ⇑p) = u x
 --> ⊢ 0 ≤ En (fun x => VV x - E) u
 have I:=HI.i (ic (h:=fun x=>u x^2) k (h.continuous.pow 2) (by intro x a _;/-> x : Cf;  a : u x = 0;  a✝ : ∀ (v : Cf), D u v x = 0  ⊢ u x ^ 2 = 0 -/ simp [a]))
 --> I : HI volume (fun x => u x ^ 2) (∫ (x : Cf), u x ^ 2)
 generalize (∫x,u x^2)=m at I
 --> m : ℝ;  I : HI volume (fun x => u x ^ 2) m
 rcases (I.nn fun _=>sq_nonneg _).eq_or_lt with rfl|p
 --> I : HI volume (fun x => u x ^ 2) 0
 · exact integral_nonneg_of_ae (((integral_eq_zero_iff_of_nonneg (fun _=>sq_nonneg _) I.1).1 I.2).mono fun x (e:u x^2=0)=>by simp only [e];/-> x : Cf;  e : u x ^ 2 = 0  ⊢ 0 x ≤ K u x + (VV x - E) * 0 -/ simp [Kn])
 --> p : 0 < m
 obtain ⟨c,C⟩:∃c:ℝ,c^2*m=1:=⟨(√m)⁻¹,by simp [p.le,p.ne']⟩
 have hs:Sm fun x=>c*u x:=contDiff_const.mul h
 have a:=L (fun x=>c*u x) ⟨hs,k.mul_left,by intro i j _ _ x;simp only [v0,s];simp,by simp only [mul_pow];/-> ⊢ ∫ (x : Fin 20 → Space), c ^ 2 * u x ^ 2 = 1 -/ rw [(I.mul _).2,C]⟩
 --> a : E ≤ particles.energy fun x => c * u x
 have d v x:=(Dl hs v x).unique ((Dl h v x).const_mul c)
 --> d : ∀ (v x : Cf), D (fun x => c * u x) v x = c * D u v x
 have e:En VV (fun x=>c*u x)=c^2*En VV u:=(((Eh v h k).mul (c^2)).eq (fun x=>by simp only [K,d,mul_pow,mul_div_assoc,←mul_sum];ring) rfl).2
 have f:En (fun x=>VV x-E) u=En VV u-E*m:=(((Eh v h k).sub (I.mul E)).eq (fun x=>by ring) rfl).2
 rw [ene,e] at a
 --> a : E ≤ c ^ 2 * En VV u
 rw [f];/-> ⊢ 0 ≤ En VV u - E * m -/ linear_combination m*a+En VV u*C
omit H in
theorem main : Facts → Claim (-190.7891) ∧ ¬Claim (-154.794) := by
 intro H
 --> H : Facts
 have b:∀e∈particles.energy '' {f|particles.IsState f},-190.7891≤e:=by rintro _ ⟨f,s,rfl⟩;/-> f : (Fin 20 → Space) → ℝ;  s : f ∈ {f | particles.IsState f}  ⊢ -190.7891 ≤ particles.energy f -/ exact low H f s
 refine ⟨le_csInf ?_ b,fun c=>lt_irrefl _ (upp H _ fun f s=>le_trans c (csInf_le ⟨_,b⟩ ⟨f,s,rfl⟩))⟩
 --> ⊢ (particles.energy '' {ψ | particles.IsState ψ}).Nonempty
 by_contra n
 --> n : ¬(particles.energy '' {ψ | particles.IsState ψ}).Nonempty  ⊢ False
 have:=upp H 0 fun f s=>(n ⟨_,f,s,rfl⟩).elim
 --> this : 0 < -154.794
 norm_num at this
```
